# Spin response of CHB⁶⁺: bounds proved in Lean

## Problem

I want rigorous lower and upper bounds on the spin response of CHB⁶⁺ in a planar arrangement, at the wave number q = 3.1 per bohr and the imaginary frequency iω, with ω = 34 hartree. It is 2 Σₙ |⟨n|A|0⟩|² (Eₙ − E₀) / ((Eₙ − E₀)² + ω²), in inverse hartree, where A is the sum of exp(iqy) over the spin-up electrons minus its sum over the spin-down ones, which are equal in number. The sum runs over all the excited states and the continuum. If the ground state is degenerate, take the least value that it allows. The Hamiltonian is the nonrelativistic Coulomb one, with fixed point nuclei. The Lean file below gives their positions in bohr.

## Result

The exact value is between 0.00979243 and 0.04985164. The bounds differ by 80% of the upper one.

## The claim in Lean 4

```lean
import Mathlib

open MeasureTheory

abbrev Space := EuclideanSpace ℝ (Fin 3)

/-- `N` quantum particles: their masses, their potential energy, and a condition on their wave function. -/
structure Particles (N : ℕ) where
  mass : Fin N → ℝ
  potential : (Fin N → Space) → ℝ
  Allowed : ((Fin N → Space) → ℝ) → Prop

def Particles.IsState {N : ℕ} (S : Particles N) (ψ : (Fin N → Space) → ℝ) : Prop :=
  ContDiff ℝ (⊤ : ℕ∞) ψ ∧ HasCompactSupport ψ ∧ S.Allowed ψ ∧ ∫ x, ψ x ^ 2 = 1

noncomputable def kinetic {N : ℕ} (mass : Fin N → ℝ) (ψ : (Fin N → Space) → ℝ)
    (x : Fin N → Space) : ℝ :=
  ∑ i, ∑ k, fderiv ℝ ψ x (Pi.single i (EuclideanSpace.single k 1)) ^ 2 / (2 * mass i)

noncomputable def Particles.energy {N : ℕ} (S : Particles N) (ψ : (Fin N → Space) → ℝ) : ℝ :=
  ∫ x, (kinetic S.mass ψ x + S.potential x * ψ x ^ 2)

noncomputable def Particles.groundEnergy {N : ℕ} (S : Particles N) : ℝ :=
  sInf (S.energy '' {ψ | S.IsState ψ})

/-- The Pauli principle for electrons, of which the first `up` have spin up and the rest spin down. -/
def Pauli {N : ℕ} (up : ℕ) (ψ : (Fin N → Space) → ℝ) : Prop :=
  ∀ i j : Fin N, i ≠ j → (i.val < up ↔ j.val < up) → ∀ x, ψ (x ∘ Equiv.swap i j) = -ψ x

/-- The Coulomb energy of electrons at `x`, among nuclei given as (charge, position). -/
noncomputable def coulomb {N : ℕ} (nuclei : List (ℝ × Space)) (x : Fin N → Space) : ℝ :=
  ∑ i, ((∑ j ∈ Finset.Iio i, 1 / ‖x i - x j‖) - (nuclei.map fun n => n.1 / ‖x i - n.2‖).sum)

/-- The Coulomb repulsion of the nuclei, with each pair counted once. -/
noncomputable def nuclearRepulsion : List (ℝ × Space) → ℝ
  | [] => 0
  | n :: rest => (rest.map fun m => n.1 * m.1 / ‖n.2 - m.2‖).sum + nuclearRepulsion rest

/-- `N` electrons, `up` of them with spin up, among fixed nuclei. -/
noncomputable def molecule (N up : ℕ) (nuclei : List (ℝ × Space)) : Particles N where
  mass _ := 1
  potential x := coulomb nuclei x + nuclearRepulsion nuclei
  Allowed := Pauli up

/-- The same particles, with a further condition on their wave function. -/
def Particles.restrict {N : ℕ} (S : Particles N) (P : ((Fin N → Space) → ℝ) → Prop) : Particles N :=
  { S with Allowed := fun ψ => S.Allowed ψ ∧ P ψ }

/-- The same particles, with `V` added to their potential energy. -/
def Particles.perturb {N : ℕ} (S : Particles N) (V : (Fin N → Space) → ℝ) : Particles N :=
  { S with potential := fun x => S.potential x + V x }

/-- The energy levels, by the min-max principle. They are counted from 0, with multiplicity. -/
noncomputable def Particles.level {N : ℕ} (S : Particles N) (k : ℕ) : ℝ :=
  sInf {E | ∃ ψ : Fin (k + 1) → (Fin N → Space) → ℝ, ∀ c : Fin (k + 1) → ℝ, ∑ a, c a ^ 2 = 1 →
    S.IsState (∑ a, c a • ψ a) ∧ S.energy (∑ a, c a • ψ a) ≤ E}

noncomputable def mean {N : ℕ} (f ψ : (Fin N → Space) → ℝ) : ℝ :=
  ∫ x, f x * ψ x ^ 2

/-- The value of `A` in the ground state, or its least value if there are several: the lower limit of
`A ψ` as the energy of `ψ` tends to the lowest. -/
noncomputable def Particles.groundValue {N : ℕ} (S : Particles N) (A : ((Fin N → Space) → ℝ) → ℝ) : ℝ :=
  sSup {a | ∃ ε > 0, ∀ ψ, S.IsState ψ → S.energy ψ ≤ S.groundEnergy + ε → a ≤ A ψ}

/-- `⟨g| (H - E₀ + s)⁻¹ |g⟩` for `s > 0`, by its variational principle. -/
noncomputable def Particles.resolvent {N : ℕ} (S : Particles N) (s : ℝ)
    (g : (Fin N → Space) → ℝ) : ℝ :=
  sSup ((fun φ => (∫ x, g x * φ x) ^ 2 / (S.energy φ - S.groundEnergy + s)) '' {φ | S.IsState φ})

/-- `⟨g| 2Δ / (Δ² + ω²) |g⟩`, where `Δ = H - E₀`. It is the infimum over `s > 0` of
`⟨g| 2 / (Δ + ω² / (Δ + s)) |g⟩`, which has the same variational principle. -/
noncomputable def Particles.response {N : ℕ} (S : Particles N) (ω : ℝ)
    (g : (Fin N → Space) → ℝ) : ℝ :=
  ⨅ s : Set.Ioi (0 : ℝ), sSup ((fun φ =>
    2 * (∫ x, g x * φ x) ^ 2 / (S.energy φ - S.groundEnergy + ω ^ 2 * S.resolvent s φ)) ''
    {φ | S.IsState φ})

noncomputable def nuclei : List (ℝ × Space) :=
  [(6, !₂[-0.164, -0.505, 0]), (5, !₂[0.118, 1.221, 0]), (1, !₂[0.394, -3.075, 0])]

noncomputable def system : Particles 6 :=
  molecule 6 3 nuclei

noncomputable def quantity : ℝ :=
  system.groundValue fun ψ =>
    system.response 34 (fun x => (∑ i, (if i.val < 3 then 1 else -1) * Real.cos (3.1 * x i 1)) * ψ x) +
    system.response 34 (fun x => (∑ i, (if i.val < 3 then 1 else -1) * Real.sin (3.1 * x i 1)) * ψ x)

def Claim (bound : ℝ) : Prop :=
  bound ≤ quantity
```

No numerical facts are assumed, so `Facts` below is just `True`.

## Proof

Comments that start with `-->` or `/->` are Lean's own output: what is new in the first goal and its hypotheses before the next tactic, apart from very long entries. In them, … is a subterm that hasn't changed since that goal or hypothesis was last shown.

```lean
open MeasureTheory Filter Topology
open scoped ContDiff RealInnerProductSpace
set_option maxHeartbeats 1600000
noncomputable section
namespace Z
section

section
variable {E F G : Type} [NormedAddCommGroup E] [NormedSpace ℝ E] [NormedAddCommGroup F] [NormedSpace ℝ F] [NormedAddCommGroup G] [NormedSpace ℝ G]
@[fun_prop] def Sm (f : E → F) : Prop := ContDiff ℝ ∞ f
def D (v : E) (f : E → ℝ) (x : E) : ℝ := fderiv ℝ f x v
variable {f g : E → ℝ} {v w x : E}
@[fun_prop] lemma sm_id : Sm (fun x : E => x) := contDiff_id
@[fun_prop] lemma sm_const (c : F) : Sm (fun _ : E => c) := contDiff_const
@[fun_prop] lemma sm_comp {f : F → G} {g : E → F} (h : Sm f) (k : Sm g) : Sm (fun x => f (g x)) := ContDiff.comp h k
@[fun_prop] lemma sm_app (i : Fin 6) : Sm (fun x : Fin 6 → F => x i) := contDiff_apply _ _ i
@[fun_prop] lemma sm_add {f g : E → F} (h : Sm f) (k : Sm g) : Sm (fun x => f x + g x) := ContDiff.add h k
@[fun_prop] lemma sm_sub {f g : E → F} (h : Sm f) (k : Sm g) : Sm (fun x => f x - g x) := ContDiff.sub h k
@[fun_prop] lemma sm_neg (h : Sm f) : Sm (fun x => - f x) := ContDiff.neg h
@[fun_prop] lemma sm_mul (h : Sm f) (k : Sm g) : Sm (fun x => f x * g x) := ContDiff.mul h k
@[fun_prop] lemma sm_div (c : ℝ) (h : Sm f) : Sm (fun x => f x / c) := ContDiff.div_const h c
@[fun_prop] lemma sm_pow (c : ℕ) (h : Sm f) : Sm (fun x => f x ^ c) := ContDiff.pow h c
@[fun_prop] lemma sm_sin (h : Sm f) : Sm (fun x => Real.sin (f x)) := ContDiff.sin h
@[fun_prop] lemma sm_cos (h : Sm f) : Sm (fun x => Real.cos (f x)) := ContDiff.cos h
@[fun_prop] lemma sm_sum {ι : Type} (s : Finset ι) {f : ι → E → ℝ} (h : ∀ i, Sm (f i)) : Sm (fun x => ∑ i ∈ s, f i x) := ContDiff.sum fun i _ => h i
@[fun_prop] lemma sm_D (h : Sm f) : Sm (fun x => D v f x) := (ContDiff.fderiv_right h (by simp)).clm_apply contDiff_const
@[fun_prop] lemma Sm.df {f : E → F} (h : Sm f) : Differentiable ℝ f := ContDiff.differentiable h (by simp)
@[fun_prop] lemma Sm.ct {f : E → ℝ} (h : Sm f) : Continuous f := h.df.continuous
@[fun_prop] lemma Sm.c1 {f : E → F} (h : Sm f) : ContDiff ℝ 1 f := contDiff_infty.1 h 1
lemma Sm.c2 {f : E → F} (h : Sm f) : ContDiff ℝ 2 f := contDiff_infty.1 h 2
@[fun_prop] lemma df_D (h : Sm f) : Differentiable ℝ (fun x => D v f x) := (sm_D h).df
@[fun_prop] lemma ct_D (h : Sm f) : Continuous (fun x => D v f x) := (sm_D h).ct
@[fun_prop] lemma c1_D (h : Sm f) : ContDiff ℝ 1 (fun x => D v f x) := (sm_D h).c1
lemma c1D (h : ContDiff ℝ 2 f) (v : E) : ContDiff ℝ 1 (D v f) := (h.fderiv_right (by norm_num)).clm_apply contDiff_const
lemma c0D (h : ContDiff ℝ 1 f) (v : E) : Continuous (D v f) := (h.continuous_fderiv (by simp)).clm_apply continuous_const
lemma D_const (c : ℝ) : D v (fun _ => c) = fun _ => 0 := by ext; simp [D]
lemma D_add (h : Differentiable ℝ f) (k : Differentiable ℝ g) : D v (fun x => f x + g x) = fun x => D v f x + D v g x := by ext x; simp [D, fderiv_fun_add (h x) (k x)]
lemma D_sub (h : Differentiable ℝ f) (k : Differentiable ℝ g) : D v (fun x => f x - g x) = fun x => D v f x - D v g x := by ext x; /-> x : E  ⊢ D v (fun x => f x - g x) x = D v f x - D v g x -/ simp [D, fderiv_fun_sub (h x) (k x)]
lemma D_neg : D v (fun x => - f x) = fun x => - D v f x := by ext x; simp [D]
lemma D_mul (h : Differentiable ℝ f) (k : Differentiable ℝ g) : D v (fun x => f x * g x) = fun x => D v f x * g x + f x * D v g x := by ext x; simp [D, fderiv_fun_mul (h x) (k x)]; ring
lemma D_ch {p : ℝ → ℝ} {q : ℝ} (h : Differentiable ℝ f) (k : HasDerivAt p q (f x)) : D v (fun x => p (f x)) x = q * D v f x :=
  congrArg (· v) (k.comp_hasFDerivAt x (h x).hasFDerivAt).fderiv
lemma D_div (c : ℝ) (h : Differentiable ℝ f) : D v (fun x => f x / c) = fun x => D v f x / c := by
  ext x; rw [D_ch h ((hasDerivAt_id' _).div_const c)]; /-> x : E  ⊢ 1 / c * D v f x = D v f x / c -/ ring
lemma D_pow (n : ℕ) (h : Differentiable ℝ f) : D v (fun x => f x ^ n) = fun x => n * f x ^ (n-1) * D v f x := funext fun x => D_ch h (hasDerivAt_pow n _)
lemma D_sin (h : Differentiable ℝ f) : D v (fun x => Real.sin (f x)) = fun x => Real.cos (f x) * D v f x := funext fun x => D_ch h (Real.hasDerivAt_sin _)
lemma D_cos (h : Differentiable ℝ f) : D v (fun x => Real.cos (f x)) = fun x => -Real.sin (f x) * D v f x := funext fun x => D_ch h (Real.hasDerivAt_cos _)
lemma D_sum {ι : Type} (s : Finset ι) {f : ι → E → ℝ} (h : ∀ i, Differentiable ℝ (f i)) : D v (fun x => ∑ i ∈ s, f i x) = fun x => ∑ i ∈ s, D v (f i) x := by
  ext x; simp [D, fderiv_fun_sum fun i _ => h i x]
lemma D_aff (L : F →L[ℝ] E) (c : E) (v : F) (h : Differentiable ℝ f) : D v (fun x => f (L x - c)) = fun x => D (L v) f (L x - c) := by
  ext x; /-> x : F  ⊢ D v (fun x => f (L x - c)) x = D (L v) f (L x - c) -/ exact congrArg (· v) ((h _).hasFDerivAt.comp x (L.hasFDerivAt.sub_const c)).fderiv
lemma D_smul (c : ℝ) : D (c • v) f x = c * D v f x := by simp [D]
lemma D_zero : D 0 f x = 0 := by simp [D]
lemma D_comm (h : Sm f) (v w : E) : D v (D w f) = D w (D v f) := by
  ext x
  --> x : E  ⊢ D v (D w f) x = D w (D v f) x
  have k : Differentiable ℝ (fderiv ℝ f) := (h.c2.fderiv_right (m := 1) (by norm_num)).differentiable (by simp)
  unfold D
  --> ⊢ (fderiv ℝ (fun x => (fderiv ℝ f x) w) x) v = (fderiv ℝ (fun x => (fderiv ℝ f x) v) x) w
  simpa [fderiv_clm_apply (k x) (differentiableAt_const _)] using h.c2.contDiffAt.isSymmSndFDerivAt (x := x) (by simp) v w
lemma D_line (h : Differentiable ℝ f) (x v : E) (t : ℝ) : HasDerivAt (fun t : ℝ => f (x + t • v)) (D v f (x+t•v)) t := …  -- left out, as it's much like another proof
def CS (f : E → ℝ) := HasCompactSupport f
lemma cs_add (h : CS f) (k : CS g) : CS fun x => f x + g x := HasCompactSupport.add h k
lemma cs_sub (h : CS f) (k : CS g) : CS fun x => f x - g x := HasCompactSupport.sub h k
lemma cs_neg (h : CS f) : CS fun x => -f x := HasCompactSupport.neg h
lemma cs_l (h : CS f) : CS fun x => f x * g x := HasCompactSupport.mul_right h
lemma cs_r (h : CS g) : CS fun x => f x * g x := HasCompactSupport.mul_left h
lemma cs_div {c : ℝ} (h : CS f) : CS fun x => f x / c := cs_l h
lemma cs_sq (h : CS f) : CS fun x => f x ^2 := by simpa only [sq] using cs_l h
lemma cs_D (h : CS f) : CS (D v f) := HasCompactSupport.fderiv_apply ℝ h v
lemma cs_sum {ι : Type} {s : Finset ι} {f : ι → E → ℝ} (h : ∀ i, CS (f i)) : CS (fun x => ∑ i ∈ s, f i x) := by
  induction s using Finset.cons_induction with
  | empty => exact HasCompactSupport.zero
  | cons a s _ k => simpa only [Finset.sum_cons] using cs_add (h a) k
end
syntax "cs" : tactic
macro_rules | `(tactic| cs) => `(tactic| with_reducible first | assumption | (apply cs_D; cs) | (apply cs_add <;> cs) | (apply cs_sub <;> cs) | (apply cs_neg; cs) | (apply cs_div; cs) | (apply cs_sq; cs) | (apply cs_r; cs) | (apply cs_l; cs) | (apply cs_sum; intro _; cs))
macro "dd" "[" l:Lean.Parser.Tactic.simpLemma,* "]" : tactic => `(tactic| simp (disch := first | assumption | fun_prop) only [D_const, D_add, D_sub, D_neg, D_mul, D_div, D_pow, D_sin, D_cos, D_sum, zero_mul, mul_zero, add_zero, zero_add, sub_zero, mul_one, one_mul, $l,*])
abbrev X := Fin 6 → Space
instance : (volume : Measure X).IsAddHaarMeasure := Measure.pi.isAddHaarMeasure _
def b (k : Fin 3) : Space := EuclideanSpace.single k 1
def e (i : Fin 6) (k : Fin 3) : X := Pi.single i (b k)
@[simp] lemma b_ap (k l) : b k l = if l = k then 1 else 0 := by simp [b]
lemma e_ap (i j k) : e i k j = if j = i then b k else 0 := by simp [e, Pi.single_apply]
def co (k : Fin 3) (d : Space) : ℝ := d k
@[simp] lemma co_b (k l) : co l (b k) = if l = k then 1 else 0 := b_ap _ _
@[simp] lemma co_sub (k x y) : co k (x-y) = co k x - co k y := rfl
@[simp] lemma co_add (k x y) : co k (x+y) = co k x + co k y := rfl
@[simp] lemma co_neg (k x) : co k (-x) = -co k x := rfl
@[simp] lemma co_smul (k) (c : ℝ) (y) : co k (c•y) = c * co k y := rfl
@[simp] lemma co_zero (k) : co k 0 = 0 := rfl
@[fun_prop] lemma sm_co (k) : Sm (co k) := (EuclideanSpace.proj k : Space →L[ℝ] ℝ).contDiff
lemma D_co (k v) : D v (co k) = fun _ => co k v := by ext x; /-> x : Space  ⊢ D v (co k) x = co k v -/ exact congrArg (· v) (EuclideanSpace.proj k : Space →L[ℝ] ℝ).fderiv
def dot (a d : Space) := co 0 a * co 0 d + co 1 a * co 1 d + co 2 a * co 2 d
def S (d : Space) := co 0 d^2 + co 1 d^2 + co 2 d^2
lemma S_eq (d) : S d = ‖d‖^2 := by simp [EuclideanSpace.norm_sq_eq, S, co, Fin.sum_univ_three]
lemma S0 (d) : 0 ≤ S d := by unfold S; /-> ⊢ 0 ≤ co 0 d ^ 2 + co 1 d ^ 2 + co 2 d ^ 2 -/ positivity
@[fun_prop] lemma sm_S : Sm S := by unfold S; /-> ⊢ Sm fun d => co 0 d ^ 2 + co 1 d ^ 2 + co 2 d ^ 2 -/ fun_prop
lemma D_S (v) : D v S = fun d => 2*dot v d := by unfold S dot; dd [D_co]; ext; norm_num; /-> ⊢ 2 * co 0 x✝ * co 0 v + 2 * co 1 x✝ * co 1 v + 2 * co 2 x✝ * co 2 v = 2 * (co 0 v * co 0 x✝ + co 1 v * co 1 x✝ + co 2 v * co 2 x✝) -/ ring
lemma dot_b (k d) : dot (b k) d = co k d := by fin_cases k <;> simp [dot]
lemma dot_b' (k d) : dot d (b k) = co k d := by fin_cases k <;> simp [dot]
@[fun_prop] lemma sm_dot (v) : Sm (dot v) := by unfold dot; /-> ⊢ Sm fun d => co 0 v * co 0 d + co 1 v * co 1 d + co 2 v * co 2 d -/ fun_prop
lemma D_dot (v w) : D v (dot w) = fun _ => dot w v := by unfold dot; /-> ⊢ (D v fun d => co 0 w * co 0 d + co 1 w * co 1 d + co 2 w * co 2 d) = fun x => co 0 w * co 0 v + co 1 w * co 1 v + co 2 w * co 2 v -/ dd [D_co]
lemma D_exp (v : Space) (f x) : D v f x = ∑ k, co k v * D (b k) f x := by
  have : v = ∑ k, co k v • b k := by ext l; /-> l : Fin 3  ⊢ v.ofLp l = (∑ k, co k v • b k).ofLp l -/ simp [co]
  conv_lhs => rw [this]
  --> ⊢ D (∑ k, co k v • b k) f x = ∑ k, co k v * D (b k) f x
  simp [D]
def ep (m : ℕ) : ℝ := ((m:ℝ)+10000)⁻¹
lemma ep0 (m) : 0 < ep m := by unfold ep; /-> ⊢ 0 < (↑m + 10000)⁻¹ -/ positivity
lemma ep1 (m) : ep m ≤ 10000⁻¹ := inv_anti₀ (by norm_num) (by simp)
def u (m : ℕ) (d : Space) : ℝ := (√(S d + ep m))⁻¹
lemma Se (m d) : 0 < S d + ep m := by linarith [S0 d, ep0 m]
lemma u0 (m d) : 0 < u m d := by have := Se m d; unfold u; /-> this : 0 < S d + ep m  ⊢ 0 < (√(S d + ep m))⁻¹ -/ positivity
lemma u2 (m d) : (S d + ep m) * u m d^2 = 1 := by simp [u, Real.sq_sqrt (Se m d).le, (Se m d).ne']
lemma uS (m d) : S d * u m d^2 ≤ 1 := by nlinarith [u2 m d, ep0 m, sq_nonneg (u m d)]
lemma ur (m d) : ‖d‖ * u m d ≤ 1 := by have := uS m d; rw [S_eq] at this; /-> this : ‖d‖ ^ 2 * u m d ^ 2 ≤ 1 -/ nlinarith
lemma ule (m) {d} (h : d ≠ 0) : u m d ≤ ‖d‖⁻¹ := by rw [← one_div, le_div_iff₀' (norm_pos_iff.2 h)]; /-> ⊢ ‖d‖ * u m d ≤ 1 -/ exact ur m d
@[fun_prop] lemma sm_u (m) : Sm (u m) := ((ContDiff.add sm_S contDiff_const).sqrt fun d => (Se m d).ne').inv fun d => (Real.sqrt_pos.2 (Se m d)).ne'
lemma D_u (m v) : D v (u m) = fun d => -(u m d^3 * dot v d) := by
  ext d
  --> d : Space  ⊢ D v (u m) d = -(u m d ^ 3 * dot v d)
  refine (D_ch sm_S.df ((((hasDerivAt_id' _).add_const (ep m)).sqrt (Se m d).ne').fun_inv (Real.sqrt_pos.2 (Se m d)).ne')).trans ?_
  --> ⊢ -(1 / (2 * √(S d + ep m))) / √(S d + ep m) ^ 2 * D v S d = -(u m d ^ 3 * dot v d)
  simp only [D_S, u]; generalize √(S d+ep m) = z; /-> z : ℝ  ⊢ -(1 / (2 * z)) / z ^ 2 * (2 * dot v d) = -(z⁻¹ ^ 3 * dot v d) -/ ring
lemma ulim {d} (h : d ≠ 0) : Tendsto (u · d) atTop (𝓝 ‖d‖⁻¹) := by
  have : Tendsto ep atTop (𝓝 0) := (tendsto_atTop_add_const_right _ _ tendsto_natCast_atTop_atTop).inv_tendsto_atTop
  refine Tendsto.inv₀ ?_ (by simpa)
  --> ⊢ Tendsto (fun x => √(S d + ep x)) atTop (𝓝 ‖d‖)
  simpa [S_eq] using (this.const_add (S d)).sqrt
variable {f g : X → ℝ}
lemma intg (h : Continuous f) (k : CS f) : Integrable f := h.integrable_of_hasCompactSupport k
lemma ml (h : Continuous f) (k : CS f) : MemLp f 2 := h.memLp_of_hasCompactSupport k
macro "ig" : tactic => `(tactic| exact intg (by fun_prop) (by cs))
macro "mlp" : tactic => `(tactic| exact ml (by fun_prop) (by cs))
def HI (f : X → ℝ) (c : ℝ) := Integrable f ∧ ∫ x, f x = c
def Nl (f : X → ℝ) := HI f 0
lemma hi (f : X → ℝ) (h : Integrable f := by ig) : HI f (∫ x, f x) := ⟨h,rfl⟩
lemma HI.add {a c} (h : HI f a) (k : HI g c) : HI (fun x => f x + g x) (a+c) := ⟨h.1.add k.1, by rw [integral_add h.1 k.1, h.2, k.2]⟩
lemma HI.mul {a} (h : HI f a) (c : ℝ) : HI (fun x => c * f x) (c*a) := ⟨h.1.const_mul c, by rw [integral_const_mul, h.2]⟩
lemma HI.sum {ι : Type} [Fintype ι] {f : ι → X → ℝ} {a : ι → ℝ} (h : ∀ i, HI (f i) (a i)) : HI (fun x => ∑ i, f i x) (∑ i, a i) := …  -- left out, as it's much like another proof
lemma HI.le {a c} (h : HI f a) (k : HI g c) (l : ∀ x, f x ≤ g x) : a ≤ c := h.2 ▸ k.2 ▸ integral_mono h.1 k.1 l
lemma HI.cg {a} (h : HI f a) (l : ∀ x, g x = f x) : HI g a := by rwa [funext l]
lemma HI.nl {a} {k} (h : HI f a) (n : Nl k) (l : ∀ x, g x = f x + k x) : HI g a := by simpa using (h.add n).cg l
lemma Nl.add (h : Nl f) (k : Nl g) : Nl fun x => f x + g x := by simpa [Nl] using HI.add h k
lemma Nl.mul (h : Nl f) (c : ℝ) : Nl fun x => c * f x := by simpa [Nl] using HI.mul h c
lemma Nl.sum {ι : Type} [Fintype ι] {f : ι → X → ℝ} (h : ∀ i, Nl (f i)) : Nl (fun x => ∑ i, f i x) := by simpa [Nl] using HI.sum h
lemma Nl.cg (h : Nl f) (l : ∀ x, g x = f x) : Nl g := HI.cg h l
lemma nD (v : X) (f : X → ℝ) (h : ContDiff ℝ 1 f := by first | (apply Sm.c1; fun_prop) | fun_prop) (k : CS f := by cs) : Nl (D v f) := by
  have i := intg (c0D h v) (cs_D k)
  --> i : Integrable (D v f) volume
  refine ⟨i, ?_⟩
  --> ⊢ ∫ (x : X), D v f x = 0
  simpa [D] using integral_mul_fderiv_eq_neg_fderiv_mul_of_integrable (μ := volume) (f := fun _ => (1:ℝ)) (g := f) (v := v) (by simp) (by simp only [one_mul]; exact i) (by simpa using intg h.continuous k) (by simp) (fun x _ => h.differentiable (by simp) x)
structure Ch where
  L : X →L[ℝ] Space
  c : Space
  v : Fin 3 → X
  n : ℝ
  n1 : 1 ≤ n
  Lv : ∀ k, L (v k) = n • b k
  ad : ∀ f x m, ∑ i, ∑ k, co m (L (e i k)) * D (e i k) f x = D (v m) f x
def Ch.l (C : Ch) (x : X) := C.L x - C.c
@[fun_prop] lemma sm_l (C : Ch) : Sm C.l := C.L.contDiff.sub contDiff_const
@[fun_prop] lemma ct_l (C : Ch) : Continuous C.l := (sm_l C).df.continuous
lemma Ch.Dl (C : Ch) (f : Space → ℝ) (h : Differentiable ℝ f) (v) : D v (fun x => f (C.l x)) = fun x => D (C.L v) f (C.l x) := D_aff _ _ _ h
lemma Ch.Dv (C : Ch) (f : Space → ℝ) (h : Differentiable ℝ f) (k) : D (C.v k) (fun x => f (C.l x)) = fun x => C.n * D (b k) f (C.l x) := by simp [C.Dl f h, C.Lv, D_smul]
def pr (i : Fin 6) : X →L[ℝ] Space := ContinuousLinearMap.proj i
@[simp] lemma pr_ap (i x) : pr i x = x i := rfl
@[simps] def c1 (i : Fin 6) (c : Space) : Ch := ⟨pr i, c, e i, 1, le_rfl, by simp [e], by simp [e_ap, apply_ite (co _)]⟩
@[simps] def c2 (i j : Fin 6) (h : i ≠ j) : Ch := ⟨pr i - pr j, 0, fun k => e i k - e j k, 2, by norm_num, by simp [e, h, h.symm, two_smul], by simp [e_ap, apply_ite (co _), sub_mul, D]⟩
@[simp] lemma c1l (i c x) : (c1 i c).l x = x i - c := rfl
@[simp] lemma c2l (i j h x) : (c2 i j h).l x = x i - x j := by simp [Ch.l]
lemma Ch.ae (C : Ch) : ∀ᵐ x, C.l x ≠ 0 := by
  by_cases h : ∃ y, C.l y = 0
  swap; /-> h : ¬∃ y, C.l y = 0 -/ exact .of_forall (by simpa using h)
  --> h : ∃ y, C.l y = 0
  obtain ⟨y,h⟩ := h
  --> y : X;  h : C.l y = 0
  have := Measure.addHaar_submodule volume (LinearMap.ker C.L.toLinearMap) (fun k => by
    --> k : (↑C.L).ker = ⊤  ⊢ False
    have : C.L (C.v 0) = 0 := (Submodule.eq_top_iff'.1 k) _
    have := congrArg (co 0) this
    --> this : co 0 (C.L (C.v 0)) = co 0 0
    simp [C.Lv] at this; /-> this : C.n = 0 -/ linarith [C.n1])
  --> this : volume ↑(↑C.L).ker = 0
  rw [← measure_preimage_add_right _ (-y)] at this
  --> this : volume ((fun h => h + -y) ⁻¹' ↑(↑C.L).ker) = 0
  rw [ae_iff]; convert this using 2
  --> ⊢ {a | ¬C.l a ≠ 0} = (fun h => h + -y) ⁻¹' ↑(↑C.L).ker
  ext x; simp only [Ch.l, sub_eq_zero] at h; /-> x : X;  h : C.L y = C.c  ⊢ x ∈ {a | ¬C.l a ≠ 0} ↔ x ∈ (fun h => h + -y) ⁻¹' ↑(↑C.L).ker -/ simp [Ch.l, h, sub_eq_add_neg]
lemma Ch.ibp (C : Ch) (k) (p : Space → ℝ) (hp : ContDiff ℝ 1 p) (h : ContDiff ℝ 1 f) (c : CS f) : Nl fun x => C.n * D (b k) p (C.l x) * f x + p (C.l x) * D (C.v k) f x := by
  have d := hp.differentiable (by simp)
  --> d : Differentiable ℝ p
  have d2 := h.differentiable (by simp)
  --> d2 : Differentiable ℝ f
  refine (nD (C.v k) (fun x => p (C.l x) * f x)).cg fun x => ?_
  --> x : X
  --> ⊢ C.n * D (b k) p (C.l x) * f x + p (C.l x) * D (C.v k) f x = D (C.v k) (fun x => p (C.l x) * f x) x
  dd [C.Dv p d]
lemma Ch.hardy (C : Ch) (m) (h : Sm f) (c : CS f) : ∃ N, Nl N ∧ ∀ x, C.n^2 * (u m (C.l x) * f x)^2 ≤ 4 * ∑ k, D (C.v k) f x^2 + N x := by
  refine ⟨_, (Nl.sum fun k => C.ibp (f := fun x => f x^2) k (fun d => co k d * u m d^2) (by fun_prop) (by fun_prop) (by cs)).mul (2*C.n), fun x => ?_⟩
  --> x : X
  --> ⊢ C.n ^ 2 * (u m (C.l x) * f x) ^ 2 ≤ 4 * ∑ k, D (C.v k) f x ^ 2 + 2 * C.n * ∑ i, (C.n * D (b i) (fun d => co i d * u m d ^ 2) (C.l x) * f x ^ 2 + co i (C.l x) * u m (C.l x) ^ 2 * D (C.v i) (fun x => f x ^ 2) x)
  dd [D_co, D_u, dot_b]
  --> ⊢ C.n ^ 2 * (u m (C.l x) * f x) ^ 2 ≤ 4 * ∑ k, D (C.v k) f x ^ 2 + 2 * C.n * ∑ x_1, (C.n * (co x_1 (b x_1) * u m (C.l x) ^ 2 + co x_1 (C.l x) * (↑2 * u m (C.l x) ^ (2 - 1) * -(u m (C.l x) ^ 3 * co x_1 (C.l x)))) * f x ^ 2 + co x_1 (C.l x) * u m (C.l x) ^ 2 * (↑2 * f x ^ (2 - 1) * D (C.v x_1) f x))
  have a := fun k => sq_nonneg (2*D (C.v k) f x + C.n * co k (C.l x) * u m (C.l x)^2 * f x)
  --> a : ∀ (k : Fin 3), 0 ≤ (2 * D (C.v k) f x + C.n * co k (C.l x) * u m (C.l x) ^ 2 * f x) ^ 2
  have := mul_le_mul_of_nonneg_left (uS m (C.l x)) (sq_nonneg (C.n * u m (C.l x) * f x))
  --> this : (C.n * u m (C.l x) * f x) ^ 2 * (S (C.l x) * u m (C.l x) ^ 2) ≤ (C.n * u m (C.l x) * f x) ^ 2 * 1
  simp [Fin.sum_univ_three, S] at this ⊢
  --> this : (C.n * u m (C.l x) * f x) ^ 2 * ((co 0 (C.l x) ^ 2 + co 1 (C.l x) ^ 2 + co 2 (C.l x) ^ 2) * u m (C.l x) ^ 2) ≤ (C.n * u m (C.l x) * f x) ^ 2
  --> ⊢ (long)
  linarith [a 0, a 1, a 2]
lemma Ch.hardy2 (C : Ch) (m) (h : Sm f) (c : CS f) : C.n^2 * ∫ x, (u m (C.l x) * f x)^2 ≤ 4 * ∫ x, ∑ k, D (C.v k) f x^2 := by
  obtain ⟨N,n,l⟩ := C.hardy m h c
  --> N : X → ℝ;  n : Nl N
  --> l : ∀ (x : X), C.n ^ 2 * (u m (C.l x) * f x) ^ 2 ≤ 4 * ∑ k, D (C.v k) f x ^ 2 + N x
  simpa using ((hi fun x => (u m (C.l x) * f x)^2).mul _).le (((hi fun x => ∑ k, D (C.v k) f x^2).mul 4).add n) l
lemma Ch.hardy3 (C : Ch) (h : Sm f) (c : CS f) : Integrable (fun x => (‖C.l x‖⁻¹ * f x)^2) ∧ C.n^2 * ∫ x, (‖C.l x‖⁻¹ * f x)^2 ≤ 4 * ∫ x, ∑ k, D (C.v k) f x^2 := by
  have n : 0 < C.n^2 := by nlinarith [C.n1]
  rw [← le_div_iff₀' n]
  --> ⊢ … ∧ ∫ (x : X), (‖C.l x‖⁻¹ * f x) ^ 2 ≤ (4 * ∫ (x : X), ∑ k, D (C.v k) f x ^ 2) / C.n ^ 2
  have hc := h.ct
  --> hc : Continuous f
  have ms : AEStronglyMeasurable (fun x => (‖C.l x‖⁻¹ * f x)^2) volume := Measurable.aestronglyMeasurable (by fun_prop)
  have : ∫⁻ x, ENNReal.ofReal ((‖C.l x‖⁻¹ * f x)^2) ≤ ENNReal.ofReal ((4 * ∫ x, ∑ k, D (C.v k) f x^2)/C.n^2) := by
    rw [← lintegral_congr_ae (C.ae.mono fun x hx => (ENNReal.tendsto_ofReal (((ulim hx).mul_const (f x)).pow 2)).liminf_eq)]
    --> ⊢ ∫⁻ (a : X), liminf (fun a_1 => ENNReal.ofReal ((u a_1 (C.l a) * f a) ^ 2)) atTop ≤ …
    refine (lintegral_liminf_le fun m => (Continuous.measurable (by fun_prop)).ennreal_ofReal).trans (liminf_le_of_frequently_le' (.of_forall fun m => ?_))
    --> m : ℕ  ⊢ ∫⁻ (a : X), ENNReal.ofReal ((u m (C.l a) * f a) ^ 2) ≤ …
    rw [← ofReal_integral_eq_lintegral_ofReal (by ig) (.of_forall fun x => sq_nonneg _)]
    --> ⊢ ENNReal.ofReal (∫ (x : X), (u m (C.l x) * f x) ^ 2) ≤ …
    exact ENNReal.ofReal_le_ofReal ((le_div_iff₀' n).2 (C.hardy2 m h c))
  refine ⟨⟨ms, (hasFiniteIntegral_iff_ofReal (.of_forall fun x => sq_nonneg _)).2 (this.trans_lt (by simp))⟩, ?_⟩
  --> ⊢ ∫ (x : X), (‖C.l x‖⁻¹ * f x) ^ 2 ≤ (4 * ∫ (x : X), ∑ k, D (C.v k) f x ^ 2) / C.n ^ 2
  rw [integral_eq_lintegral_of_nonneg_ae (.of_forall fun x => sq_nonneg _) ms]
  --> ⊢ (∫⁻ (a : X), ENNReal.ofReal ((‖C.l a‖⁻¹ * f a) ^ 2) ∂volume).toReal ≤ …
  exact ENNReal.toReal_le_of_le_ofReal (by positivity) this
lemma Ch.loc (C : Ch) (h : Continuous f) (c : CS f) : Integrable fun x => ‖C.l x‖⁻¹^2 * f x := by
  obtain ⟨R,R0,hR⟩ := (HasCompactSupport.isCompact c).isBounded.subset_closedBall_lt 0 0
  --> R : ℝ;  R0 : 0 < R;  hR : tsupport f ⊆ Metric.closedBall 0 R
  let B : ContDiffBump (0:X) := ⟨R,R+1,R0,by simp⟩
  obtain ⟨M,hM⟩ := h.bounded_above_of_compact_support c
  --> M : ℝ;  hM : ∀ (x : X), ‖f x‖ ≤ M
  refine ((C.hardy3 (f := B) B.contDiff B.hasCompactSupport).1.mul_bdd h.aestronglyMeasurable (.of_forall hM)).congr (.of_forall fun x => ?_)
  --> x : X  ⊢ (fun x => (‖C.l x‖⁻¹ * ↑B x) ^ 2 * f x) x = (fun x => ‖C.l x‖⁻¹ ^ 2 * f x) x
  by_cases k : x ∈ tsupport f
  --> k : x ∈ tsupport f
  · simp [B.one_of_mem_closedBall (hR k)]
  --> k : x ∉ tsupport f
  · simp [image_eq_zero_of_notMem_tsupport k]
def Cv (F : ℕ → X → ℝ) (f : X → ℝ) := (∀ m, Integrable (F m)) ∧ Integrable f ∧ Tendsto (fun m => ∫ x, F m x) atTop (𝓝 (∫ x, f x))
lemma dom {F : ℕ → X → ℝ} (m : ∀ m, AEStronglyMeasurable (F m) volume) (i : Integrable g) (h : ∀ᵐ x, (∀ m, |F m x| ≤ g x) ∧ Tendsto (F · x) atTop (𝓝 (f x))) : Cv F f :=
  ⟨fun n => i.mono' (m n) (h.mono fun x h => h.1 n), i.mono' (aestronglyMeasurable_of_tendsto_ae _ m (h.mono fun x h => h.2)) (h.mono fun x h => le_of_tendsto' h.2.abs h.1),
   tendsto_integral_of_dominated_convergence g m i (fun n => h.mono fun x h => h.1 n) (h.mono fun x h => h.2)⟩
lemma Ch.cv (C : Ch) (p : Space → ℝ → ℝ) (hp : Continuous fun z : Space × ℝ => p z.1 z.2) (M : ℝ) (bd : ∀ m d, |p d (u m d)| ≤ M * (1+u m d^2)) (h : Continuous f) (c : CS f) :
    Cv (fun m x => p (C.l x) (u m (C.l x)) * f x) (fun x => p (C.l x) ‖C.l x‖⁻¹ * f x) := by
  have c' : CS fun x => |f x| := HasCompactSupport.abs c
  refine dom (fun m => ((hp.comp₂ (ct_l C) ((sm_u m).ct.comp (ct_l C))).mul h).aestronglyMeasurable) (((intg h.abs c').add (C.loc h.abs c')).const_mul |M|) (C.ae.mono fun x hx => ⟨fun m => ?_, ?_⟩)
  --> x : X;  hx : C.l x ≠ 0;  m : ℕ
  --> ⊢ |p (C.l x) (u m (C.l x)) * f x| ≤ |M| * ((fun x => |f x|) + fun x => ‖C.l x‖⁻¹ ^ 2 * |f x|) x
  · have := u0 m (C.l x)
    --> this : 0 < u m (C.l x)
    rw [abs_mul]; grw [bd, le_abs_self M, ule m hx]; simp only [Pi.add_apply, abs_abs]; /-> ⊢ |M| * (1 + ‖C.l x‖⁻¹ ^ 2) * |f x| ≤ |M| * (|f x| + ‖C.l x‖⁻¹ ^ 2 * |f x|) -/ linarith
  --> x : X;  hx : C.l x ≠ 0
  --> ⊢ Tendsto (fun x_1 => p (C.l x) (u x_1 (C.l x)) * f x) atTop (𝓝 (p (C.l x) ‖C.l x‖⁻¹ * f x))
  · exact ((hp.tendsto (_,_)).comp (tendsto_const_nhds.prodMk_nhds (ulim hx))).mul_const _
end
section

variable {f g W V : X → ℝ}
def Hm (W f : X → ℝ) (x : X) := -(∑ i, ∑ k, D (e i k) (D (e i k) f) x)/2 + W x * f x
def gr (f g : X → ℝ) (x : X) := ∑ i, ∑ k, D (e i k) f x * D (e i k) g x
def N2 (f : X → ℝ) := ∫ x, f x^2
def KE (f : X → ℝ) := ∫ x, gr f f x
lemma gr0 (f x) : 0 ≤ gr f f x := by simp only [gr, ← sq]; /-> ⊢ 0 ≤ ∑ x_1, ∑ x_2, D (e x_1 x_2) f x ^ 2 -/ positivity
lemma N20 (f) : 0 ≤ N2 f := by unfold N2; positivity
lemma KE0 (f) : 0 ≤ KE f := integral_nonneg (gr0 f)
lemma hN (h : MemLp f 2) : HI (fun x => f x^2) (N2 f) := ⟨h.integrable_sq, rfl⟩
lemma hK (h : Sm f) (c : CS f) : HI (gr f f) (KE f) := ⟨by unfold gr; ig, rfl⟩
lemma hM (h : MemLp f 2) (k : MemLp g 2) : HI (fun x => f x*g x) (∫ x, f x*g x) := ⟨h.integrable_mul k, rfl⟩
lemma N2add (h : MemLp f 2) (k : MemLp g 2) : N2 (fun x => f x+g x) ≤ 2*N2 f+2*N2 g :=
  (hN (f := fun x => f x+g x) (h.add k)).le (((hN h).mul 2).add ((hN k).mul 2)) fun x => by linarith [sq_nonneg (f x-g x)]
lemma N2mul (c : ℝ) : N2 (fun x => c * f x) = c^2*N2 f := by simp [N2, mul_pow, integral_const_mul]
lemma Ch.gr_le (C : Ch) : ∃ M, 0 ≤ M ∧ ∀ f x, ∑ k, D (C.v k) f x^2 ≤ M * gr f f x := by
  refine ⟨∑ m, ∑ p : Fin 6 × Fin 3, co m (C.L (e p.1 p.2))^2, by positivity, fun f x => ?_⟩
  --> f : X → ℝ;  x : X  ⊢ ∑ k, D (C.v k) f x ^ 2 ≤ (∑ m, ∑ p, co m (C.L (e p.1 p.2)) ^ 2) * gr f f x
  rw [Finset.sum_mul]; refine Finset.sum_le_sum fun m _ => ?_
  --> m : Fin 3;  x✝ : m ∈ Finset.univ  ⊢ D (C.v m) f x ^ 2 ≤ (∑ p, co m (C.L (e p.1 p.2)) ^ 2) * gr f f x
  rw [← C.ad, gr, ← Fintype.sum_prod_type', ← Fintype.sum_prod_type']; simp only [← sq]
  --> ⊢ (∑ x_1, co m (C.L (e x_1.1 x_1.2)) * D (e x_1.1 x_1.2) f x) ^ 2 ≤ (∑ p, co m (C.L (e p.1 p.2)) ^ 2) * ∑ x_1, D (e x_1.1 x_1.2) f x ^ 2
  exact Finset.sum_mul_sq_le_sq_mul_sq _ _ _
def HB (W : X → ℝ) := ∃ M, 0 ≤ M ∧ ∀ f, Sm f → CS f → MemLp (fun x => W x*f x) 2 ∧ N2 (fun x => W x*f x) ≤ M*(N2 f+KE f)
lemma HB.m (h : HB W) (s : Sm f) (c : CS f) : MemLp (fun x => W x*f x) 2 := (h.choose_spec.2 f s c).1
lemma hbc (c : ℝ) : HB fun _ => c := ⟨c^2, sq_nonneg _, fun f h k => ⟨by mlp, by rw [N2mul]; /-> ⊢ c ^ 2 * N2 f ≤ c ^ 2 * (N2 f + KE f) -/ nlinarith [KE0 f, sq_nonneg c]⟩⟩
lemma HB.add (h : HB W) (k : HB V) : HB fun x => W x+V x := by
  obtain ⟨M,M0,h⟩ := h; obtain ⟨N,N0,k⟩ := k
  --> M : ℝ;  M0 : 0 ≤ M
  --> h : ∀ (f : X → ℝ), Sm f → CS f → MemLp (fun x => W x * f x) 2 volume ∧ (N2 fun x => W x * f x) ≤ M * (N2 f + KE f)
  --> N : ℝ;  N0 : 0 ≤ N
  --> k : ∀ (f : X → ℝ), Sm f → CS f → MemLp (fun x => V x * f x) 2 volume ∧ (N2 fun x => V x * f x) ≤ N * (N2 f + KE f)
  refine ⟨2*M+2*N, by positivity, fun f s c => ?_⟩
  --> f : X → ℝ;  s : Sm f;  c : CS f
  --> ⊢ MemLp (fun x => (fun x => W x + V x) x * f x) 2 volume ∧ (N2 fun x => (fun x => W x + V x) x * f x) ≤ (2 * M + 2 * N) * (N2 f + KE f)
  specialize h f s c; specialize k f s c; simp only [add_mul]
  --> k : MemLp (fun x => V x * f x) 2 volume ∧ (N2 fun x => V x * f x) ≤ N * (N2 f + KE f)
  --> h : MemLp (fun x => W x * f x) 2 volume ∧ (N2 fun x => W x * f x) ≤ M * (N2 f + KE f)
  --> ⊢ MemLp (fun x => W x * f x + V x * f x) 2 volume ∧ (N2 fun x => W x * f x + V x * f x) ≤ 2 * M * (N2 f + KE f) + 2 * N * (N2 f + KE f)
  exact ⟨h.1.add k.1, by linarith [N2add h.1 k.1, h.2, k.2]⟩
lemma HB.mul (h : HB W) (a : ℝ) : HB fun x => a*W x := by
  obtain ⟨M,M0,h⟩ := h
  --> M : ℝ;  M0 : 0 ≤ M
  --> h : ∀ (f : X → ℝ), Sm f → CS f → MemLp (fun x => W x * f x) 2 volume ∧ (N2 fun x => W x * f x) ≤ M * (N2 f + KE f)
  refine ⟨a^2*M, by positivity, fun f s c => ?_⟩
  --> f : X → ℝ;  s : Sm f;  c : CS f
  --> ⊢ MemLp (fun x => (fun x => a * W x) x * f x) 2 volume ∧ (N2 fun x => (fun x => a * W x) x * f x) ≤ a ^ 2 * M * (N2 f + KE f)
  specialize h f s c; simp only [mul_assoc]
  --> h : MemLp (fun x => W x * f x) 2 volume ∧ (N2 fun x => W x * f x) ≤ M * (N2 f + KE f)
  --> ⊢ MemLp (fun x => a * (W x * f x)) 2 volume ∧ (N2 fun x => a * (W x * f x)) ≤ a ^ 2 * (M * (N2 f + KE f))
  exact ⟨h.1.const_mul a, by rw [N2mul]; /-> ⊢ (a ^ 2 * N2 fun x => W x * f x) ≤ a ^ 2 * (M * (N2 f + KE f)) -/ grw [h.2]⟩
lemma Ch.hb (C : Ch) : HB fun x => ‖C.l x‖⁻¹ := by
  obtain ⟨M,M0,h⟩ := C.gr_le
  --> M : ℝ;  M0 : 0 ≤ M;  h : ∀ (f : X → ℝ) (x : X), ∑ k, D (C.v k) f x ^ 2 ≤ M * gr f f x
  refine ⟨4*M, by positivity, fun f s c => ?_⟩
  --> f : X → ℝ;  s : Sm f;  c : CS f
  --> ⊢ MemLp (fun x => (fun x => ‖C.l x‖⁻¹) x * f x) 2 volume ∧ (N2 fun x => (fun x => ‖C.l x‖⁻¹) x * f x) ≤ 4 * M * (N2 f + KE f)
  have k := C.hardy3 s c
  --> k : Integrable (fun x => (‖C.l x‖⁻¹ * f x) ^ 2) volume ∧ C.n ^ 2 * ∫ (x : X), (‖C.l x‖⁻¹ * f x) ^ 2 ≤ 4 * ∫ (x : X), ∑ k, D (C.v k) f x ^ 2
  have hc := s.ct
  --> hc : Continuous f
  refine ⟨(memLp_two_iff_integrable_sq (Measurable.aestronglyMeasurable (by fun_prop))).2 k.1, ?_⟩
  --> ⊢ (N2 fun x => (fun x => ‖C.l x‖⁻¹) x * f x) ≤ 4 * M * (N2 f + KE f)
  have := (hi fun x => ∑ k, D (C.v k) f x^2).le ((hK s c).mul M) (h f)
  --> this : ∫ (x : X), ∑ k, D (C.v k) f x ^ 2 ≤ M * KE f
  have := (le_mul_of_one_le_left (N20 _) (one_le_pow₀ C.n1)).trans k.2
  --> this : (N2 fun x => ‖C.l x‖⁻¹ * f x) ≤ 4 * ∫ (x : X), ∑ k, D (C.v k) f x ^ 2
  nlinarith [N20 f]
def ZZ : Fin 3 → ℝ := ![6,5,1]
def RR : Fin 3 → Space := ![!₂[-0.164, -0.505, 0], !₂[0.118, 1.221, 0], !₂[0.394, -3.075, 0]]
lemma Z0 (A) : 0 ≤ ZZ A := by fin_cases A <;> simp [ZZ]
def od (i j : Fin 6) : ℝ := if i = j then 0 else 1
def E0 := system.groundEnergy
def Wp (p : Space → ℝ) (x : X) := ∑ i, (∑ j, od i j/2 * p (x i-x j) + ∑ A, -ZZ A * p (x i-RR A)) + (nuclearRepulsion nuclei - E0)
def W0 := Wp fun d => ‖d‖⁻¹
lemma W0_eq (x) : system.potential x = W0 x + E0 := by
  have : ∀ i : Fin 6, Finset.Iio i = Finset.univ.filter (· < i) := by decide
  have s : ∀ i j : Fin 6, i < j → ‖x i-x j‖ = ‖x j-x i‖ := fun _ _ _ => norm_sub_rev _ _
  simp only [system, molecule, coulomb, W0, Wp, this, Finset.sum_filter]
  --> ⊢ ∑ x_1, ((∑ a, if a < x_1 then 1 / ‖x x_1 - x a‖ else 0) - (List.map (fun n => n.1 / ‖x x_1 - n.2‖) nuclei).sum) + nuclearRepulsion nuclei = ∑ x_1, (∑ x_2, od x_1 x_2 / 2 * ‖x x_1 - x x_2‖⁻¹ + ∑ x_2, -ZZ x_2 * ‖x x_1 - RR x_2‖⁻¹) + (nuclearRepulsion nuclei - E0) + E0
  generalize nuclearRepulsion nuclei = z
  --> z : ℝ  ⊢ … + z = … + (z - E0) + E0
  simp [Fin.sum_univ_six, Fin.sum_univ_three, nuclei, ZZ, RR, od, s 0 1, s 0 2, s 0 3, s 0 4, s 0 5, s 1 2, s 1 3, s 1 4, s 1 5, s 2 3, s 2 4, s 2 5, s 3 4, s 3 5, s 4 5]; ring
lemma Wind (P : ((Space → ℝ) → X → ℝ) → Prop) (c : ∀ c, P fun _ _ => c) (a : ∀ F G, P F → P G → P fun p x => F p x+G p x) (m : ∀ (c : ℝ) (C : Ch), P fun p x => c * p (C.l x)) : P Wp := by
  have s : ∀ n (F : Fin n → (Space → ℝ) → X → ℝ), (∀ i, P (F i)) → P fun p x => ∑ i, F i p x := by
    intro n F h
    --> n : ℕ;  F : Fin n → (Space → ℝ) → X → ℝ;  h : ∀ (i : Fin n), P (F i)
    induction (Finset.univ : Finset (Fin n)) using Finset.cons_induction with
    --> ⊢ P fun p x => ∑ i ∈ ∅, F i p x
    | empty => exact c 0
    --> i : Fin n;  s : Finset (Fin n);  h✝ : i ∉ s;  k : P fun p x => ∑ i ∈ s, F i p x
    --> ⊢ P fun p x => ∑ i ∈ Finset.cons i s h✝, F i p x
    | cons i s _ k => simpa only [Finset.sum_cons] using a _ _ (h i) k
  refine a _ _ (s _ _ fun i => a _ _ (s _ _ fun j => ?_) (s _ _ fun A => m _ (c1 i _))) (c _)
  --> i j : Fin 6  ⊢ P fun p x => od i j / 2 * p (x i - x j)
  by_cases h : i = j
  --> h : i = j
  · simpa [od, h] using c 0
  --> h : ¬i = j
  · simpa using m (od i j/2) (c2 i j h)
lemma hW : HB W0 := Wind (fun F => HB (F fun d => ‖d‖⁻¹)) hbc (fun _ _ => HB.add) fun c C => C.hb.mul c
lemma HB.mH (h : HB W) (s : Sm f) (c : CS f) : MemLp (Hm W f) 2 := MemLp.add (f := fun x => -(∑ i, ∑ k, D (e i k) (D (e i k) f) x)/2) (by mlp) (h.m s c)
lemma green (s : Sm f) (t : ContDiff ℝ 1 g) (c : CS f) : Nl fun x => (gr f g x/2 + W x*f x*g x) - Hm W f x*g x := by
  have := t.differentiable (by simp)
  --> this : Differentiable ℝ g
  refine ((Nl.sum fun i => Nl.sum fun k => nD (e i k) fun x => D (e i k) f x*g x).mul (1/2)).cg fun x => ?_
  --> x : X  ⊢ … = 1 / 2 * ∑ i, ∑ i_1, D (e i i_1) (fun x => D (e i i_1) f x * g x) x
  dd [gr, Hm, Finset.sum_add_distrib, ← Finset.sum_mul]; /-> ⊢ (∑ i, ∑ k, D (e i k) f x * D (e i k) g x) / 2 + W x * f x * g x - ((-∑ i, ∑ k, D (e i k) (D (e i k) f) x) / 2 + W x * f x) * g x = 1 / 2 * ((∑ i, ∑ i_1, D (e i i_1) (D (e i i_1) f) x) * g x + ∑ i, ∑ k, D (e i k) f x * D (e i k) g x) -/ ring
def Q (f g : X → ℝ) := ∫ x, Hm W0 f x*g x
lemma HB.hQ (h : HB W) (s : Sm f) (c : CS f) (t : ContDiff ℝ 1 g) (d : CS g) : HI (fun x => gr f g x/2 + W x*f x*g x) (∫ x, Hm W f x*g x) :=
  (hM (h.mH s c) (ml t.continuous d)).nl (green (W := W) s t c) fun x => by ring
def TS : Submodule ℝ (X → ℝ) where
  carrier := {f | Sm f ∧ CS f}
  add_mem' h k := ⟨sm_add h.1 k.1, cs_add h.2 k.2⟩
  zero_mem' := ⟨sm_const 0, HasCompactSupport.zero⟩
  smul_mem' c f h := ⟨sm_mul (sm_const c) h.1, cs_r h.2⟩
abbrev L2 := Lp ℝ 2 (volume : Measure X)
def mk2 (F : TS → X → ℝ) (m : ∀ f, MemLp (F f) 2) (a : ∀ f g, F (f+g) = F f+F g) (s : ∀ (c : ℝ) f, F (c•f) = c•F f) : TS →ₗ[ℝ] L2 where
  toFun f := (m f).toLp
  map_add' f g := by simp only [a]; /-> ⊢ MemLp.toLp (F f + F g) ⋯ = MemLp.toLp (F f) ⋯ + MemLp.toLp (F g) ⋯ -/ rfl
  map_smul' c f := by simp only [s]; /-> ⊢ MemLp.toLp (c • F f) ⋯ = (RingHom.id ℝ) c • MemLp.toLp (F f) ⋯ -/ rfl
def io : TS →ₗ[ℝ] L2 := mk2 (·.1) (fun f => ml f.2.1.ct f.2.2) (fun _ _ => rfl) fun _ _ => rfl
def HB.op (h : HB W) : TS →ₗ[ℝ] L2 := mk2 (fun f => Hm W f.1) (fun f => h.mH f.2.1 f.2.2)
  (by rintro ⟨f,s,_⟩ ⟨g,t,_⟩; ext x; change Hm W (fun x => f x+g x) x = Hm W f x+Hm W g x; dd [Hm, Finset.sum_add_distrib]; /-> s : Sm f;  right✝¹ : CS f;  t : Sm g;  right✝ : CS g;  x : X  ⊢ -(∑ x_1, ∑ x_2, D (e x_1 x_2) (D (e x_1 x_2) f) x + ∑ x_1, ∑ x_2, D (e x_1 x_2) (D (e x_1 x_2) g) x) / 2 + W x * (f x + g x) = (-∑ x_1, ∑ x_2, D (e x_1 x_2) (D (e x_1 x_2) f) x) / 2 + W x * f x + ((-∑ x_1, ∑ x_2, D (e x_1 x_2) (D (e x_1 x_2) g) x) / 2 + W x * g x) -/ ring)
  (by rintro c ⟨f,s,_⟩; ext x; change Hm W (fun x => c*f x) x = c*Hm W f x; dd [Hm, ← Finset.mul_sum]; /-> c : ℝ;  s : Sm f;  right✝ : CS f;  x : X  ⊢ -(c * ∑ i, ∑ i_1, D (e i i_1) (D (e i i_1) f) x) / 2 + W x * (c * f x) = c * ((-∑ i, ∑ k, D (e i k) (D (e i k) f) x) / 2 + W x * f x) -/ ring)
def De := hW.op
def TT := (hbc 0).op
def Rp (a : L2) (f : X → ℝ) := a =ᵐ[volume] f
lemma rio (f : TS) : Rp (io f) f.1 := MemLp.coeFn_toLp (ml f.2.1.ct f.2.2)
lemma HB.r (h : HB W) (f : TS) : Rp (h.op f) (Hm W f.1) := MemLp.coeFn_toLp (h.mH f.2.1 f.2.2)
lemma rDe (f : TS) : Rp (De f) (Hm W0 f.1) := hW.r f
lemma rTT (f : TS) : Rp (TT f) (Hm (fun _ => 0) f.1) := HB.r _ f
lemma Rp.ip {a c} (h : Rp a f) (k : Rp c g) : ⟪a,c⟫ = ∫ x, f x*g x := by
  rw [L2.inner_def]; apply integral_congr_ae; filter_upwards [h,k] with x h k; /-> x : X;  h : ↑↑a x = f x;  k : ↑↑c x = g x  ⊢ ⟪↑↑a x, ↑↑c x⟫ = f x * g x -/ simp [h,k,mul_comm]
lemma Rp.n {a} (h : Rp a f) : ‖a‖^2 = N2 f := by rw [← real_inner_self_eq_norm_sq, h.ip h]; /-> ⊢ ∫ (x : X), f x * f x = N2 f -/ simp [N2,sq]
lemma Rp.add {a c} (h : Rp a f) (k : Rp c g) : Rp (a+c) fun x => f x+g x := (Lp.coeFn_add _ _).trans (EventuallyEq.add h k)
lemma Rp.sub {a c} (h : Rp a f) (k : Rp c g) : Rp (a-c) fun x => f x-g x := (Lp.coeFn_sub _ _).trans (EventuallyEq.sub h k)
lemma Rp.mul {a} (h : Rp a f) (c : ℝ) : Rp (c•a) fun x => c*f x := (Lp.coeFn_smul _ _).trans (EventuallyEq.const_smul h c)
lemma Rp.m {a} (h : Rp a f) : MemLp f 2 := (Lp.memLp a).ae_eq h
def q (f g : TS) := ⟪De f, io g⟫
lemma hq (f g : TS) : HI (fun x => gr f.1 g.1 x/2 + W0 x*f.1 x*g.1 x) (q f g) := by
  rw [q, (rDe f).ip (rio g)]; /-> ⊢ HI (fun x => gr (↑f) (↑g) x / 2 + W0 x * ↑f x * ↑g x) (∫ (x : X), Hm W0 (↑f) x * ↑g x) -/ exact hW.hQ f.2.1 f.2.2 g.2.1.c1 g.2.2
lemma qs (f g) : q f g = q g f := by
  rw [← (hq f g).2, ← (hq g f).2]; congr 1; ext x; simp only [gr, mul_comm (D _ f.1 x)]; /-> x : X  ⊢ (∑ x_1, ∑ x_2, D (e x_1 x_2) (↑g) x * D (e x_1 x_2) (↑f) x) / 2 + W0 x * ↑f x * ↑g x = (∑ i, ∑ k, D (e i k) (↑g) x * D (e i k) (↑f) x) / 2 + W0 x * ↑g x * ↑f x -/ ring
lemma TK (f : TS) : ⟪TT f, io f⟫ = KE f.1/2 := by
  rw [(rTT f).ip (rio f), ← ((hbc 0).hQ f.2.1 f.2.2 f.2.1.c1 f.2.2).2]; /-> ⊢ ∫ (x : X), (fun x => gr (↑f) (↑f) x / 2 + 0 * ↑f x * ↑f x) x = KE ↑f / 2 -/ simp [KE, integral_div]
lemma relb : ∃ M : ℝ, 0 ≤ M ∧ ∀ f, ‖De f-TT f‖^2 ≤ M*(‖io f‖^2+KE f.1) := by
  obtain ⟨M,M0,h⟩ := hW
  --> M : ℝ;  M0 : 0 ≤ M
  --> h : ∀ (f : X → ℝ), Sm f → CS f → MemLp (fun x => W0 x * f x) 2 volume ∧ (N2 fun x => W0 x * f x) ≤ M * (N2 f + KE f)
  refine ⟨M,M0,fun f => ?_⟩
  --> f : ↥TS
  rw [((rDe f).sub (rTT f)).n, (rio f).n]; /-> ⊢ (N2 fun x => Hm W0 (↑f) x - Hm (fun x => 0) (↑f) x) ≤ M * (N2 ↑f + KE ↑f) -/ simpa [Hm] using (h _ f.2.1 f.2.2).2
def Pa (f : TS) := Pauli 3 f.1
lemma Pa.add {f g} (h : Pa f) (k : Pa g) : Pa (f+g) := fun i j a c x => by simp [h i j a c x, k i j a c x, add_comm]
lemma Pa.mul {f} (h : Pa f) (c : ℝ) : Pa (c•f) := fun i j a c x => by simp [h i j a c x]
def St (f : TS) := Pa f ∧ ‖io f‖ = 1
lemma St.st {f} (h : St f) : system.IsState f.1 := ⟨f.2.1,f.2.2,h.1, by have := (rio f).n; rw [h.2, one_pow] at this; /-> this : 1 = N2 ↑f  ⊢ ∫ (x : Fin 6 → Space), ↑f x ^ 2 = 1 -/ exact this.symm⟩
lemma toSt (h : system.IsState f) : ∃ F : TS, St F ∧ F.1 = f := ⟨⟨f,h.1,h.2.1⟩, ⟨h.2.2.1, (pow_eq_one_iff_of_nonneg (norm_nonneg _) two_ne_zero).1 ((rio _).n.trans h.2.2.2)⟩, rfl⟩
lemma St.en {f} (h : St f) : system.energy f.1 = q f f + system.groundEnergy := by
  have := (hq f f).add ((hN (rio f).m).mul E0)
  --> this : HI (fun x => gr (↑f) (↑f) x / 2 + W0 x * ↑f x * ↑f x + E0 * ↑f x ^ 2) (q f f + E0 * N2 ↑f)
  rw [← (rio f).n, h.2, one_pow, mul_one] at this
  --> this : HI (fun x => gr (↑f) (↑f) x / 2 + W0 x * ↑f x * ↑f x + E0 * ↑f x ^ 2) (q f f + E0)
  refine (this.cg fun x => ?_).2
  --> x : X
  --> ⊢ kinetic system.mass (↑f) x + system.potential x * ↑f x ^ 2 = gr (↑f) (↑f) x / 2 + W0 x * ↑f x * ↑f x + E0 * ↑f x ^ 2
  rw [W0_eq]; simp [kinetic, system, molecule, gr, D, e, b, sq, Finset.sum_div]; /-> ⊢ ∑ x_1, ∑ x_2, (fderiv ℝ (↑f) x) (Pi.single x_1 (EuclideanSpace.single x_2 1)) * (fderiv ℝ (↑f) x) (Pi.single x_1 (EuclideanSpace.single x_2 1)) / 2 + (W0 x + E0) * (↑f x * ↑f x) = ∑ x_1, ∑ i, (fderiv ℝ (↑f) x) (Pi.single x_1 (EuclideanSpace.single i 1)) * (fderiv ℝ (↑f) x) (Pi.single x_1 (EuclideanSpace.single i 1)) / 2 + W0 x * ↑f x * ↑f x + E0 * (↑f x * ↑f x) -/ ring
lemma nrm {f} (h : Pa f) (k : io f ≠ 0) : St (‖io f‖⁻¹•f) := ⟨h.mul _, by simp [norm_smul, k]⟩
lemma qsm (c : ℝ) (f) : q (c•f) (c•f) = c^2*q f f := by simp only [q, map_smul, real_inner_smul_left, real_inner_smul_right]; /-> ⊢ c * (c * ⟪De f, io f⟫) = c ^ 2 * ⟪De f, io f⟫ -/ ring
lemma qpos {f} (h : Pa f) : 0 ≤ q f f := by
  by_cases k : io f = 0
  --> k : io f = 0
  · simp [q,k]
  --> k : ¬io f = 0
  have : BddBelow (system.energy '' {ψ | system.IsState ψ}) := by
    obtain ⟨M,M0,r⟩ := relb
    --> M : ℝ;  M0 : 0 ≤ M;  r : ∀ (f : ↥TS), ‖De f - TT f‖ ^ 2 ≤ M * (‖io f‖ ^ 2 + KE ↑f)
    refine ⟨system.groundEnergy-(M+1), ?_⟩
    --> ⊢ system.groundEnergy - (M + 1) ∈ lowerBounds (system.energy '' {ψ | system.IsState ψ})
    rintro _ ⟨_,s',rfl⟩; obtain ⟨f,s,rfl⟩ := toSt s'
    --> h : Pa f✝;  k : ¬io f✝ = 0;  s : St f;  s' : ↑f ∈ {ψ | system.IsState ψ}
    --> ⊢ system.groundEnergy - (M + 1) ≤ system.energy ↑f
    have a := neg_le_of_abs_le (abs_real_inner_le_norm (De f-TT f) (io f))
    --> a : -(‖De f - TT f‖ * ‖io f‖) ≤ ⟪De f - TT f, io f⟫
    specialize r f
    --> r : ‖De f - TT f‖ ^ 2 ≤ M * (‖io f‖ ^ 2 + KE ↑f)
    rw [inner_sub_left, TK] at a; rw [s.2] at a r; rw [s.en, q]
    --> r : ‖De f - TT f‖ ^ 2 ≤ M * (1 ^ 2 + KE ↑f);  a : -(‖De f - TT f‖ * 1) ≤ ⟪De f, io f⟫ - KE ↑f / 2
    --> ⊢ system.groundEnergy - (M + 1) ≤ ⟪De f, io f⟫ + system.groundEnergy
    have K := KE0 f.1
    --> K : 0 ≤ KE ↑f
    have : ‖De f-TT f‖ ≤ KE f.1/2+M+1 := le_of_sq_le_sq (by nlinarith) (by positivity)
    linarith
  have : system.groundEnergy ≤ _ := csInf_le this ⟨_,(nrm h k).st,rfl⟩
  --> this : system.groundEnergy ≤ system.energy ↑(‖io f‖⁻¹ • f)
  rw [(nrm h k).en, qsm] at this
  --> this : system.groundEnergy ≤ ‖io f‖⁻¹ ^ 2 * q f f + system.groundEnergy
  exact nonneg_of_mul_nonneg_right (a := ‖io f‖⁻¹^2) (by linarith) (by positivity)
def GG : Subgroup (Equiv.Perm (Fin 6)) := Subgroup.closure {σ | ∃ i j : Fin 6, i ≠ j ∧ (i.val < 3 ↔ j.val < 3) ∧ σ = Equiv.swap i j}
instance : Fintype GG := Fintype.ofFinite _
def sg (σ : Equiv.Perm (Fin 6)) : ℝ := ((Equiv.Perm.sign σ : ℤ) : ℝ)
lemma sgm (σ τ) : sg (σ*τ) = sg σ*sg τ := by simp [sg]
lemma sg2 (σ) : sg σ*sg σ = 1 := by unfold sg; rcases Int.units_eq_one_or (Equiv.Perm.sign σ) with h|h <;> simp [h]
def pm (σ : Equiv.Perm (Fin 6)) : X ≃L[ℝ] X := (LinearEquiv.funCongrLeft ℝ Space σ).toContinuousLinearEquiv
@[simp] lemma pm_ap (σ x i) : pm σ x i = x (σ i) := rfl
def As (f : X → ℝ) := ∀ σ : GG, ∀ x, f (pm σ x) = sg σ*f x
lemma Pa.as {f} (h : Pa f) : As f.1 := by
  rintro ⟨σ,k⟩; dsimp only
  --> σ : Equiv.Perm (Fin 6);  k : σ ∈ GG  ⊢ ∀ (x : X), ↑f ((pm σ) x) = sg σ * ↑f x
  induction k using Subgroup.closure_induction with
  --> k : σ ∈ {σ | ∃ i j, i ≠ j ∧ (↑i < 3 ↔ ↑j < 3) ∧ σ = Equiv.swap i j}
  | mem σ k => obtain ⟨i,j,a,c,rfl⟩ := k; intro x; refine (h i j a c x).trans ?_; /-> i j : Fin 6;  a : i ≠ j;  c : ↑i < 3 ↔ ↑j < 3;  x : X  ⊢ -↑f x = sg (Equiv.swap i j) * ↑f x -/ simp [sg,a]
  --> ⊢ ∀ (x : X), ↑f ((pm 1) x) = sg 1 * ↑f x
  | one => intro x; simp [sg]; /-> x : X  ⊢ ↑f ((pm 1) x) = ↑f x -/ rfl
  --> τ : Equiv.Perm (Fin 6)
  --> hx✝ : σ ∈ Subgroup.closure {σ | ∃ i j, i ≠ j ∧ (↑i < 3 ↔ ↑j < 3) ∧ σ = Equiv.swap i j}
  --> hy✝ : τ ∈ Subgroup.closure {σ | ∃ i j, i ≠ j ∧ (↑i < 3 ↔ ↑j < 3) ∧ σ = Equiv.swap i j}
  --> a : ∀ (x : X), ↑f ((pm σ) x) = sg σ * ↑f x;  c : ∀ (x : X), ↑f ((pm τ) x) = sg τ * ↑f x
  --> ⊢ ∀ (x : X), ↑f ((pm (σ * τ)) x) = sg (σ * τ) * ↑f x
  | mul σ τ _ _ a c => intro x; refine (c (pm σ x)).trans ?_; rw [a,sgm]; /-> x : X  ⊢ sg τ * (sg σ * ↑f x) = sg σ * sg τ * ↑f x -/ ring
  | inv σ _ a =>
    --> hx✝ : σ ∈ Subgroup.closure {σ | ∃ i j, i ≠ j ∧ (↑i < 3 ↔ ↑j < 3) ∧ σ = Equiv.swap i j}
    --> a : ∀ (x : X), ↑f ((pm σ) x) = sg σ * ↑f x  ⊢ ∀ (x : X), ↑f ((pm σ⁻¹) x) = sg σ⁻¹ * ↑f x
    intro x; have := a (pm σ⁻¹ x)
    --> x : X;  this : ↑f ((pm σ) ((pm σ⁻¹) x)) = sg σ * ↑f ((pm σ⁻¹) x)
    rw [show pm σ (pm σ⁻¹ x) = x by funext i; simp] at this
    --> this : ↑f x = sg σ * ↑f ((pm σ⁻¹) x)
    rw [this, show sg σ⁻¹ = sg σ by simp [sg], ← mul_assoc, sg2, one_mul]
lemma pm_int (σ) (f : X → ℝ) : ∫ x, f (pm σ x) = ∫ x, f x := (volume_measurePreserving_piCongrLeft (fun _ : Fin 6 => Space) σ).symm.integral_comp' f
lemma Hm_pm (s : Sm f) (σ x) : Hm W0 (fun x => f (pm σ x)) x = Hm W0 f (pm σ x) := by
  have d : ∀ f, Sm f → ∀ i k, D (e (σ i) k) (fun x => f (pm σ x)) = fun x => D (e i k) f (pm σ x) := fun f s i k => by
    --> s✝ : Sm f✝;  i : Fin 6;  k : Fin 3
    --> ⊢ (D (e (σ i) k) fun x => f ((pm σ) x)) = fun x => D (e i k) f ((pm σ) x)
    have : pm σ (e (σ i) k) = e i k := by funext j; /-> j : Fin 6  ⊢ (pm σ) (e (σ i) k) j = e i k j -/ simp [e_ap]
    simpa [this] using D_aff (pm σ).toContinuousLinearMap 0 (e (σ i) k) s.df
  have w : W0 x = W0 (pm σ x) := by
    unfold W0 Wp; congr 1; rw [← Equiv.sum_comp σ]; congr 1; ext i; congr 1; rw [← Equiv.sum_comp σ]; /-> i : Fin 6  ⊢ ∑ i_1, od (σ i) (σ i_1) / 2 * (fun d => ‖d‖⁻¹) (x (σ i) - x (σ i_1)) = ∑ j, od i j / 2 * (fun d => ‖d‖⁻¹) ((pm σ) x i - (pm σ) x j) -/ simp [od]
  unfold Hm; rw [← Equiv.sum_comp σ, w]; /-> ⊢ (-∑ i, ∑ k, D (e (σ i) k) (D (e (σ i) k) fun x => f ((pm σ) x)) x) / 2 + W0 ((pm σ) x) * (fun x => f ((pm σ) x)) x = (-∑ i, ∑ k, D (e i k) (D (e i k) f) ((pm σ) x)) / 2 + W0 ((pm σ) x) * f ((pm σ) x) -/ simp only [d f s, fun v => d (D v f) (sm_D s)]
lemma Pa.asH {f} (h : Pa f) : As (Hm W0 f.1) := fun σ x => by
  --> ⊢ Hm W0 (↑f) ((pm ↑σ) x) = sg ↑σ * Hm W0 (↑f) x
  have s := f.2.1
  --> s : Sm ↑f
  rw [← Hm_pm s]; simp only [h.as σ]; generalize f.1 = g at s; dd [Hm, ← Finset.mul_sum]; /-> g : X → ℝ;  s : Sm g  ⊢ -(sg ↑σ * ∑ i, ∑ i_1, D (e i i_1) (D (e i i_1) g) x) / 2 + W0 x * (sg ↑σ * g x) = sg ↑σ * ((-∑ i, ∑ k, D (e i k) (D (e i k) g) x) / 2 + W0 x * g x) -/ ring
def ac (σ : Equiv.Perm (Fin 6)) : TS →ₗ[ℝ] TS where
  toFun f := ⟨fun x => f.1 (pm σ x), ContDiff.comp f.2.1 (pm σ).contDiff, HasCompactSupport.comp_homeomorph f.2.2 (pm σ).toHomeomorph⟩
  map_add' _ _ := rfl
  map_smul' _ _ := rfl
lemma ac_ap (σ f) : (ac σ f).1 = fun x => f.1 (pm σ x) := rfl
def PP : TS →ₗ[ℝ] TS := (Fintype.card GG : ℝ)⁻¹ • ∑ σ : GG, sg σ • ac σ
lemma PP_ap (f) : PP f = (Fintype.card GG : ℝ)⁻¹ • ∑ σ : GG, sg σ • ac σ f := by simp only [PP, LinearMap.smul_apply, LinearMap.sum_apply]
lemma paP (f) : Pa (PP f) := fun i j a c x => by
  --> ⊢ ↑(PP f) (x ∘ ⇑(Equiv.swap i j)) = -↑(PP f) x
  simp only [PP_ap, Submodule.coe_smul, Submodule.coe_sum, Pi.smul_apply, Finset.sum_apply, ac_ap, smul_eq_mul]
  --> ⊢ (↑(Fintype.card ↥GG))⁻¹ * ∑ x_1, sg ↑x_1 * ↑f ((pm ↑x_1) (x ∘ ⇑(Equiv.swap i j))) = -((↑(Fintype.card ↥GG))⁻¹ * ∑ x_1, sg ↑x_1 * ↑f ((pm ↑x_1) x))
  rw [← mul_neg, ← Finset.sum_neg_distrib]; congr 1
  --> ⊢ ∑ x_1, sg ↑x_1 * ↑f ((pm ↑x_1) (x ∘ ⇑(Equiv.swap i j))) = ∑ x_1, -(sg ↑x_1 * ↑f ((pm ↑x_1) x))
  refine Fintype.sum_equiv (Equiv.mulLeft (⟨Equiv.swap i j, Subgroup.subset_closure ⟨i,j,a,c,rfl⟩⟩ : GG)) _ _ fun σ => ?_
  --> σ : ↥GG
  --> ⊢ sg ↑σ * ↑f ((pm ↑σ) (x ∘ ⇑(Equiv.swap i j))) = -(sg ↑((Equiv.mulLeft ⟨Equiv.swap i j, ⋯⟩) σ) * ↑f ((pm ↑((Equiv.mulLeft ⟨Equiv.swap i j, ⋯⟩) σ)) x))
  simp only [Equiv.coe_mulLeft, Subgroup.coe_mul, sgm, show sg (Equiv.swap i j) = -1 by simp [sg,a], neg_mul, one_mul, neg_neg]; /-> ⊢ sg ↑σ * ↑f ((pm ↑σ) (x ∘ ⇑(Equiv.swap i j))) = sg ↑σ * ↑f ((pm (Equiv.swap i j * ↑σ)) x) -/ rfl
lemma orth {a} (r : Rp a g) (h : As g) (φ) : ⟪a, io (PP φ)⟫ = ⟪a, io φ⟫ ∧ ⟪a, De (PP φ)⟫ = ⟪a, De φ⟫ := by
  have k : ∀ (σ : GG) (f : X → ℝ), sg σ * ∫ x, g x*f (pm σ x) = ∫ x, g x*f x := fun σ f => by
    --> σ : ↥GG;  f : X → ℝ  ⊢ sg ↑σ * ∫ (x : X), g x * f ((pm ↑σ) x) = ∫ (x : X), g x * f x
    rw [← pm_int σ fun x => g x*f x]; /-> ⊢ sg ↑σ * ∫ (x : X), g x * f ((pm ↑σ) x) = ∫ (x : X), g ((pm ↑σ) x) * f ((pm ↑σ) x) -/ simp only [h σ, mul_assoc, integral_const_mul]
  simp only [PP_ap, map_smul, map_sum, inner_sum, real_inner_smul_right, r.ip (rio _), r.ip (rDe _), ac_ap, Hm_pm φ.2.1, k]
  --> ⊢ (↑(Fintype.card ↥GG))⁻¹ * ∑ x, ∫ (x : X), g x * ↑φ x = ∫ (x : X), g x * ↑φ x ∧ (↑(Fintype.card ↥GG))⁻¹ * ∑ x, ∫ (x : X), g x * Hm W0 (↑φ) x = ∫ (x : X), g x * Hm W0 (↑φ) x
  simp [-Fintype.card_eq_nat_card]
end
section

variable {f g : X → ℝ}
lemma Dx (f : Space → ℝ) (h : Differentiable ℝ f) (i) (v : X) : D v (fun x : X => f (x i)) = fun x => D (v i) f (x i) := by simpa using (c1 i 0).Dl f h v
lemma d2max (s : Sm f) {x} (h : ∀ y, f y ≤ f x) (v) : D v (D v f) x ≤ 0 := by
  by_contra! k
  --> k : 0 < D v (D v f) x  ⊢ False
  have d : ∀ f, Sm f → deriv (fun t : ℝ => f (x+t•v)) = fun t => D v f (x+t•v) := fun f s => funext fun t => (D_line s.df x v t).deriv
  have m : IsLocalMax (fun t : ℝ => f (x+t•v)) 0 := .of_forall fun t => by simpa using h _
  have p : deriv (deriv fun t : ℝ => f (x+t•v)) 0 > 0 := by rw [d f s, d (D v f) (sm_D s)]; /-> ⊢ (fun t => D v (D v f) (x + t • v)) 0 > 0 -/ simpa
  have n := isLocalMin_of_deriv_deriv_pos p m.deriv_eq_zero (D_line s.df x v 0).continuousAt
  --> n : IsLocalMin (fun t => f (x + t • v)) 0
  have : (fun t : ℝ => f (x+t•v)) =ᶠ[𝓝 0] fun _ => f (x+(0:ℝ)•v) := (Eventually.and m n).mono fun t h => le_antisymm h.1 h.2
  --> this : (fun t => f (x + t • v)) =ᶠ[𝓝 0] fun x_1 => f (x + 0 • v)
  rw [this.deriv.deriv_eq] at p; /-> p : deriv (deriv fun x_1 => f (x + 0 • v)) 0 > 0 -/ simp at p
lemma maxp (s : Sm f) {M c : ℝ} (c0 : 1 ≤ c) (bd : ∀ x, f x ≤ M) (h : ∀ x, Hm (fun _ => c) f x = 0) : f 0 ≤ 0 := by
  by_contra! k
  --> k : 0 < f 0  ⊢ False
  obtain ⟨a,a0,ha⟩ : ∃ a, 0 < a ∧ f 0 = 100*a := ⟨f 0/100, by positivity, by ring⟩
  have t : Sm fun x : X => f x - a*∑ i, S (x i) := by fun_prop
  have z : ∑ i, S ((0:X) i) = 0 := by simp [S]
  have p : ∀ x : X, 0 ≤ ∑ i, S (x i) := fun x => Finset.sum_nonneg fun _ _ => S0 _
  obtain ⟨x,hx⟩ := t.ct.exists_forall_ge' 0 (by
    --> ⊢ ∀ᶠ (x : X) in cocompact X, f x - a * ∑ i, S (x i) ≤ f 0 - a * ∑ i, S (0 i)
    filter_upwards [tendsto_norm_cocompact_atTop.eventually_ge_atTop √(M/a)] with x hx
    --> x : X;  hx : √(M / a) ≤ ‖x‖
    have : ‖x‖ ≤ √(∑ i, S (x i)) := (pi_norm_le_iff_of_nonneg (by positivity)).2 fun i => Real.le_sqrt_of_sq_le (S_eq _ ▸ Finset.single_le_sum (fun i _ => S0 (x i)) (Finset.mem_univ i))
    have := (div_le_iff₀ a0).1 ((Real.sqrt_le_sqrt_iff (p x)).1 (hx.trans this))
    --> this : M ≤ (∑ i, S (x i)) * a
    rw [z]; /-> ⊢ f x - a * ∑ i, S (x i) ≤ f 0 - a * 0 -/ linarith [bd x])
  --> x : X;  hx : ∀ (y : X), f y - a * ∑ i, S (y i) ≤ f x - a * ∑ i, S (x i)
  have l : ∑ i, ∑ k, D (e i k) (D (e i k) f) x ≤ ∑ i : Fin 6, ∑ k : Fin 3, 2*a := by
    gcongr with i _ k
    --> i : Fin 6;  a✝¹ : i ∈ Finset.univ;  k : Fin 3;  a✝ : k ∈ Finset.univ
    --> ⊢ D (e i k) (D (e i k) f) x ≤ 2 * a
    have := d2max t hx (e i k); revert this
    --> ⊢ D (e i k) (D (e i k) fun x => f x - a * ∑ i, S (x i)) x ≤ 0 → D (e i k) (D (e i k) f) x ≤ 2 * a
    dd [Dx S, D_S, Dx (dot _), D_dot]
    --> ⊢ D (e i k) (D (e i k) f) x - a * ∑ x, 2 * dot (e i k x) (e i k x) ≤ 0 → D (e i k) (D (e i k) f) x ≤ 2 * a
    rw [Finset.sum_eq_single i (by intro j _ h; simp [e_ap,h,dot]) (by simp)]; /-> ⊢ D (e i k) (D (e i k) f) x - a * (2 * dot (e i k i) (e i k i)) ≤ 0 → D (e i k) (D (e i k) f) x ≤ 2 * a -/ simp [e_ap,dot_b,mul_comm]
  have := hx 0; rw [z] at this
  --> this : f 0 - a * 0 ≤ f x - a * ∑ i, S (x i)
  specialize h x; simp [Hm] at h l
  --> h : (-∑ i, ∑ k, D (e i k) (D (e i k) f) x) / 2 + c * f x = 0
  --> l : ∑ i, ∑ k, D (e i k) (D (e i k) f) x ≤ 6 * (3 * (2 * a))
  have : 100*a ≤ f x := by nlinarith [p x]
  nlinarith
def Dn (A : TS →ₗ[ℝ] L2) := ∀ a, (∀ f, ⟪a, A f⟫ = 0) → a = 0
lemma Dn.d {A} (h : Dn A) : DenseRange A := by
  change Dense (LinearMap.range A : Set L2)
  rw [Submodule.dense_iff_topologicalClosure_eq_top, Submodule.topologicalClosure_eq_top_iff, Submodule.eq_bot_iff]
  --> ⊢ ∀ x ∈ A.rangeᗮ, x = 0
  exact fun a k => h a fun f => (Submodule.mem_orthogonal' _ _).1 k _ ⟨f,rfl⟩
lemma Dn.p {A B} (h : Dn A) {t : ℝ} (t1 : t < 1) (l : ∀ f, ‖A f-B f‖ ≤ t*‖A f‖) : Dn B := fun a k => by
  --> ⊢ a = 0
  have : ∀ z, ⟪a,z⟫ ≤ ‖a‖*(t*‖z‖) := fun z => h.d.induction_on z (isClosed_le (by fun_prop) (by fun_prop)) fun f => by
    --> z : ↥L2;  f : ↥TS  ⊢ ⟪a, A f⟫ ≤ ‖a‖ * (t * ‖A f‖)
    have := real_inner_le_norm a (A f-B f); rw [inner_sub_right,k,sub_zero] at this; /-> this : ⟪a, A f⟫ ≤ ‖a‖ * ‖A f - B f‖ -/ grw [this,l]
  have := this a; rw [real_inner_self_eq_norm_sq] at this
  --> this : ‖a‖ ^ 2 ≤ ‖a‖ * (t * ‖a‖)
  by_contra n; have : 0 < ‖a‖^2 := by positivity
  --> n : ¬a = 0  ⊢ False
  nlinarith
def rf (x : X) (f : TS) : TS := ⟨fun t => f.1 (x-t), sm_comp f.2.1 (by fun_prop), HasCompactSupport.comp_homeomorph f.2.2 (Homeomorph.subLeft x)⟩
lemma dnT {c : ℝ} (c0 : 1 ≤ c) : Dn (TT+c•io) := fun a h => by
  --> ⊢ a = 0
  have li := (Lp.memLp a).locallyIntegrable (by norm_num)
  --> li : LocallyIntegrable (↑↑a) volume
  have r : Rp a a := EventuallyEq.rfl
  let w (f : X → ℝ) : X → ℝ := convolution a f (ContinuousLinearMap.mul ℝ ℝ) volume
  have dw : ∀ f v, Sm f → CS f → D v (w f) = w (D v f) := fun f v s k => by
    --> f : X → ℝ;  v : X;  s : Sm f;  k : CS f  ⊢ D v (w f) = w (D v f)
    ext x; rw [D, (HasCompactSupport.hasFDerivAt_convolution_right _ k li s.c1 x).fderiv]
    --> x : X
    --> ⊢ (convolution (↑↑a) (fderiv ℝ f) (ContinuousLinearMap.precompR X (ContinuousLinearMap.mul ℝ ℝ)) volume x) v = w (D v f) x
    exact convolution_precompR_apply _ li (HasCompactSupport.fderiv ℝ k) (s.c1.continuous_fderiv (by simp)) _ _
  have wi : ∀ (f : TS) x, w f.1 x = ⟪a, io (rf x f)⟫ := fun f x => (r.ip (rio (rf x f))).symm
  have key : ∀ f : TS, w f.1 0 ≤ 0 := fun f => by
    --> f : ↥TS  ⊢ w (↑f) 0 ≤ 0
    refine maxp (M := ‖a‖*‖io f‖) (HasCompactSupport.contDiff_convolution_right _ f.2.2 li f.2.1) c0 (fun x => ?_) fun x => ?_
    --> x : X  ⊢ w (↑f) x ≤ ‖a‖ * ‖io f‖
    · have : ‖io (rf x f)‖ = ‖io f‖ := by
        rw [← sq_eq_sq₀ (norm_nonneg _) (norm_nonneg _), (rio _).n, (rio _).n]; /-> ⊢ N2 ↑(rf x f) = N2 ↑f -/ exact integral_sub_left_eq_self (fun x => f.1 x^2) _ x
      rw [← this]; /-> ⊢ w (↑f) x ≤ ‖a‖ * ‖io (rf x f)‖ -/ exact (wi f x).le.trans (real_inner_le_norm _ _)
    --> x : X  ⊢ Hm (fun x => c) (w ↑f) x = 0
    · rw [← h (rf x f)]
      --> ⊢ Hm (fun x => c) (w ↑f) x = ⟪a, (TT + c • io) (rf x f)⟫
      refine Eq.trans ?_ (r.ip ((rTT (rf x f)).add ((rio (rf x f)).mul c))).symm
      --> ⊢ Hm (fun x => c) (w ↑f) x = ∫ (x_1 : X), ↑↑a x_1 * (Hm (fun x => 0) (↑(rf x f)) x_1 + c * ↑(rf x f) x_1)
      obtain ⟨f,s,k⟩ := f
      --> f : X → ℝ;  s : Sm f;  k : CS f
      --> ⊢ Hm (fun x => c) (w ↑⟨f, ⋯⟩) x = ∫ (x_1 : X), ↑↑a x_1 * (Hm (fun x => 0) (↑(rf x ⟨f, ⋯⟩)) x_1 + c * ↑(rf x ⟨f, ⋯⟩) x_1)
      have d : ∀ f v, Sm f → D v (fun t => f (x-t)) = fun t => -D v f (x-t) := fun f v s => by
        --> s✝ : Sm f✝;  k : CS f✝;  v : X  ⊢ (D v fun t => f (x - t)) = fun t => -D v f (x - t)
        ext t; /-> t : X  ⊢ D v (fun t => f (x - t)) t = -D v f (x - t) -/ simpa [D,neg_add_eq_sub] using congrFun (D_aff (-ContinuousLinearMap.id ℝ X) (-x) v s.df) t
      have I : ∀ f, Sm f → CS f → HI (fun t => a t*f (x-t)) (w f x) := fun f s k => hM r.m (rio (rf x ⟨f,s,k⟩)).m
      have := ((HI.sum fun i => HI.sum fun l => I (D (e i l) (D (e i l) f)) (sm_D (sm_D s)) (by cs)).mul (-1/2)).add ((I f s k).mul c)
      --> this : HI (fun x_1 => -1 / 2 * ∑ i, ∑ i_1, ↑↑a x_1 * D (e i i_1) (D (e i i_1) f) (x - x_1) + c * (↑↑a x_1 * f (x - x_1))) (-1 / 2 * ∑ i, ∑ i_1, w (D (e i i_1) (D (e i i_1) f)) x + c * w f x)
      refine Eq.trans ?_ (this.cg fun t => ?_).2.symm
      --> ⊢ Hm (fun x => c) (w ↑⟨f, ⋯⟩) x = -1 / 2 * ∑ i, ∑ i_1, w (D (e i i_1) (D (e i i_1) f)) x + c * w f x
      · change Hm _ (w f) x = _
        --> ⊢ Hm (fun x => c) (w f) x = -1 / 2 * ∑ i, ∑ i_1, w (D (e i i_1) (D (e i i_1) f)) x + c * w f x
        simp only [Hm, fun v => dw f v s k, fun v => dw (D v f) v (sm_D s) (cs_D k)]; /-> ⊢ (-∑ x_1, ∑ x_2, w (D (e x_1 x_2) (D (e x_1 x_2) f)) x) / 2 + c * w f x = -1 / 2 * ∑ x_1, ∑ x_2, w (D (e x_1 x_2) (D (e x_1 x_2) f)) x + c * w f x -/ ring
      --> t : X
      --> ⊢ ↑↑a t * (Hm (fun x => 0) (↑(rf x ⟨f, ⋯⟩)) t + c * ↑(rf x ⟨f, ⋯⟩) t) = -1 / 2 * ∑ i, ∑ i_1, ↑↑a t * D (e i i_1) (D (e i i_1) f) (x - t) + c * (↑↑a t * f (x - t))
      · simp only [Hm, rf, fun v => d f v s, D_neg, fun v => d (D v f) v (sm_D s), neg_neg, ← Finset.mul_sum]; /-> ⊢ ↑↑a t * ((-∑ x_1, ∑ x_2, D (e x_1 x_2) (D (e x_1 x_2) f) (x - t)) / 2 + 0 * f (x - t) + c * f (x - t)) = -1 / 2 * (↑↑a t * ∑ i, ∑ i_1, D (e i i_1) (D (e i i_1) f) (x - t)) + c * (↑↑a t * f (x - t)) -/ ring
  have k2 : ∀ f, ⟪a,io f⟫ ≤ 0 := fun f => by
    --> f : ↥TS  ⊢ ⟪a, io f⟫ ≤ 0
    have := key (rf 0 f); /-> this : w (↑(rf 0 f)) 0 ≤ 0 -/ rwa [wi, show rf 0 (rf 0 f) = f by ext; simp [rf]] at this
  refine Lp.eq_zero_iff_ae_eq_zero.2 (ae_eq_zero_of_integral_contDiff_smul_eq_zero li fun g s k => ?_)
  --> g : X → ℝ;  s : ContDiff ℝ ∞ g;  k : HasCompactSupport g  ⊢ ∫ (x : X), g x • ↑↑a x = 0
  have := k2 (-⟨g,s,k⟩); rw [map_neg, inner_neg_right] at this
  --> this : -⟪a, io ⟨g, ⋯⟩⟫ ≤ 0
  refine ((rio ⟨g,s,k⟩).ip r).symm.trans ?_
  --> ⊢ ⟪io ⟨g, ⋯⟩, a⟫ = 0
  rw [real_inner_comm]; /-> ⊢ ⟪a, io ⟨g, ⋯⟩⟫ = 0 -/ linarith [k2 ⟨g,s,k⟩]
lemma cle {a z : L2} (h : ‖a‖^2 ≤ ⟪a,z⟫) : ‖a‖ ≤ ‖z‖ := le_of_sq_le_sq (by linarith [norm_sub_sq_real a z, sq_nonneg ‖a-z‖]) (norm_nonneg _)
lemma solve {f} (p : Pa f) {s δ : ℝ} (s0 : 0 < s) (d0 : 0 < δ) : ∃ φ, Pa φ ∧ ‖De φ+s•io φ-io f‖ ≤ δ := by
  obtain ⟨M,M0,r⟩ := relb
  --> M : ℝ;  M0 : 0 ≤ M;  r : ∀ (f : ↥TS), ‖De f - TT f‖ ^ 2 ≤ M * (‖io f‖ ^ 2 + KE ↑f)
  obtain ⟨c,hc⟩ : ∃ c, c = 4*M+1+s := ⟨_,rfl⟩
  have c0 : 0 < c := by linarith
  have d1 : Dn (De+c•io) := (dnT (c := c) (by linarith)).p (t := 1/2) (by norm_num) fun f => by
    --> p : Pa f✝  ⊢ ‖(TT + c • io) f - (De + c • io) f‖ ≤ 1 / 2 * ‖(TT + c • io) f‖
    simp only [LinearMap.add_apply, LinearMap.smul_apply, add_sub_add_right_eq_sub]
    --> ⊢ ‖TT f - De f‖ ≤ 1 / 2 * ‖TT f + c • io f‖
    refine le_of_sq_le_sq ?_ (by positivity)
    --> ⊢ ‖TT f - De f‖ ^ 2 ≤ (1 / 2 * ‖TT f + c • io f‖) ^ 2
    rw [norm_sub_rev, mul_pow, norm_add_sq_real, real_inner_smul_right, TK, norm_smul_of_nonneg c0.le]
    --> ⊢ ‖De f - TT f‖ ^ 2 ≤ (1 / 2) ^ 2 * (‖TT f‖ ^ 2 + 2 * (c * (KE ↑f / 2)) + (c * ‖io f‖) ^ 2)
    have : 4*M ≤ c^2 := by nlinarith
    nlinarith [r f, sq_nonneg ‖TT f‖, sq_nonneg ‖io f‖, KE0 f.1]
  have d2 : Dn (De+c•io-(c-s)•io∘ₗPP) := d1.p (t := (c-s)/c) (by rw [div_lt_one c0]; linarith) fun f => by
    --> p : Pa f✝
    --> ⊢ ‖(De + c • io) f - (De + c • io - (c - s) • io ∘ₗ PP) f‖ ≤ (c - s) / c * ‖(De + c • io) f‖
    simp only [LinearMap.add_apply, LinearMap.smul_apply, LinearMap.sub_apply, LinearMap.comp_apply, sub_sub_cancel]
    --> ⊢ ‖(c - s) • io (PP f)‖ ≤ (c - s) / c * ‖De f + c • io f‖
    have o := orth (rio (PP f)) (paP f).as f
    --> o : ⟪io (PP f), io (PP f)⟫ = ⟪io (PP f), io f⟫ ∧ ⟪io (PP f), De (PP f)⟫ = ⟪io (PP f), De f⟫
    have : ‖c•io (PP f)‖ ≤ ‖De f+c•io f‖ := cle (by
      --> ⊢ ‖c • io (PP f)‖ ^ 2 ≤ ⟪c • io (PP f), De f + c • io f⟫
      have := qpos (paP f); rw [q, real_inner_comm] at this
      --> this : 0 ≤ ⟪io (PP f), De (PP f)⟫
      simp only [← real_inner_self_eq_norm_sq, inner_add_right, real_inner_smul_left, real_inner_smul_right, ← o.1, ← o.2]; /-> ⊢ c * (c * ⟪io (PP f), io (PP f)⟫) ≤ c * ⟪io (PP f), De (PP f)⟫ + c * (c * ⟪io (PP f), io (PP f)⟫) -/ nlinarith)
    have cs' : 0 ≤ c-s := by linarith
    grw [← this]; rw [norm_smul_of_nonneg cs', norm_smul_of_nonneg c0.le]; apply le_of_eq; /-> ⊢ (c - s) * ‖io (PP f)‖ = (c - s) / c * (c * ‖io (PP f)‖) -/ field_simp
  obtain ⟨φ,h⟩ := d2.d.exists_dist_lt (io f) d0
  --> φ : ↥TS;  h : dist (io f) ((De + c • io - (c - s) • io ∘ₗ PP) φ) < δ
  rw [dist_eq_norm'] at h
  --> h : ‖(De + c • io - (c - s) • io ∘ₗ PP) φ - io f‖ < δ
  refine ⟨PP φ, paP φ, (cle ?_).trans h.le⟩
  --> ⊢ ‖De (PP φ) + s • io (PP φ) - io f‖ ^ 2 ≤ ⟪De (PP φ) + s • io (PP φ) - io f, (De + c • io - (c - s) • io ∘ₗ PP) φ - io f⟫
  have o := orth (((rDe (PP φ)).add ((rio (PP φ)).mul s)).sub (rio f)) (fun σ x => by simp only [(paP φ).asH σ, (paP φ).as σ, p.as σ]; ring) φ
  --> o : ⟪De (PP φ) + s • io (PP φ) - io f, io (PP φ)⟫ = ⟪De (PP φ) + s • io (PP φ) - io f, io φ⟫ ∧ ⟪De (PP φ) + s • io (PP φ) - io f, De (PP φ)⟫ = ⟪De (PP φ) + s • io (PP φ) - io f, De φ⟫
  simp only [LinearMap.add_apply, LinearMap.smul_apply, LinearMap.sub_apply, LinearMap.comp_apply, ← real_inner_self_eq_norm_sq, inner_add_right, inner_sub_right, real_inner_smul_right, o.1, o.2]; /-> ⊢ ⟪De (PP φ) + s • io (PP φ) - io f, De φ⟫ + s * ⟪De (PP φ) + s • io (PP φ) - io f, io φ⟫ - ⟪De (PP φ) + s • io (PP φ) - io f, io f⟫ ≤ ⟪De (PP φ) + s • io (PP φ) - io f, De φ⟫ + c * ⟪De (PP φ) + s • io (PP φ) - io f, io φ⟫ - (c - s) * ⟪De (PP φ) + s • io (PP φ) - io f, io φ⟫ - ⟪De (PP φ) + s • io (PP φ) - io f, io f⟫ -/ linarith
lemma qadd (f g) : q (f+g) (f+g) = q f f+2*q f g+q g g := by have := qs f g; simp only [q, map_add, inner_add_left, inner_add_right] at *; /-> this : ⟪De f, io g⟫ = ⟪De g, io f⟫  ⊢ ⟪De f, io f⟫ + ⟪De g, io f⟫ + (⟪De f, io g⟫ + ⟪De g, io g⟫) = ⟪De f, io f⟫ + 2 * ⟪De f, io g⟫ + ⟪De g, io g⟫ -/ linarith
lemma qr (c : ℝ) (f g) : q f (c•g) = c*q f g := by simp only [q, map_smul, real_inner_smul_right]
lemma ql (c : ℝ) (f g) : q (c•f) g = c*q f g := by rw [qs,qr,qs]
lemma qcs {f g} (h : Pa f) (k : Pa g) (c : ℝ) : 2*c*q f g ≤ q f f+c^2*q g g := by have := qpos (h.add (k.mul (-c))); rw [qadd,qsm,qr] at this; /-> this : 0 ≤ q f f + 2 * (-c * q f g) + (-c) ^ 2 * q g g -/ linarith
lemma nsq (c : ℝ) (a : L2) : ‖c•a‖^2 = c^2*‖a‖^2 := by simp [norm_smul, mul_pow]
lemma ics (a z : L2) (c : ℝ) : 2*c*⟪a,z⟫ ≤ ‖a‖^2+c^2*‖z‖^2 := by have := sq_nonneg ‖a-c•z‖; rw [norm_sub_sq_real,nsq,real_inner_smul_right] at this; /-> this : 0 ≤ ‖a‖ ^ 2 - 2 * (c * ⟪a, z⟫) + c ^ 2 * ‖z‖ ^ 2 -/ linarith
lemma reg {f} (h : St f) {δ : ℝ} (d0 : 0 < δ) (d1 : δ ≤ 1/4) (l : q f f ≤ δ^2) : ∃ φ, St φ ∧ ‖De φ‖ ≤ 6*δ ∧ ‖io f-io φ‖ ≤ 6*δ := by
  obtain ⟨φ,p,r⟩ := solve h.1 one_pos d0
  --> φ : ↥TS;  p : Pa φ;  r : ‖De φ + 1 • io φ - io f‖ ≤ δ
  rw [one_smul, show De φ+io φ-io f = De φ-(io f-io φ) by abel] at r
  --> r : ‖De φ - (io f - io φ)‖ ≤ δ
  have a := pow_le_pow_left₀ (norm_nonneg _) r 2
  --> a : ‖De φ - (io f - io φ)‖ ^ 2 ≤ δ ^ 2
  rw [norm_sub_sq_real, inner_sub_right] at a
  --> a : ‖De φ‖ ^ 2 - 2 * (⟪De φ, io f⟫ - ⟪De φ, io φ⟫) + ‖io f - io φ‖ ^ 2 ≤ δ ^ 2
  have k := qcs p h.1 1; have k2 := qpos p; unfold q at k k2 l
  --> l : ⟪De f, io f⟫ ≤ δ ^ 2;  k : 2 * 1 * ⟪De φ, io f⟫ ≤ ⟪De φ, io φ⟫ + 1 ^ 2 * ⟪De f, io f⟫
  --> k2 : 0 ≤ ⟪De φ, io φ⟫
  have n1 : ‖De φ‖ ≤ 2*δ := le_of_sq_le_sq (by linarith [sq_nonneg δ, sq_nonneg ‖io f-io φ‖]) (by positivity)
  have n2 : ‖io f-io φ‖ ≤ 2*δ := le_of_sq_le_sq (by linarith [sq_nonneg δ, sq_nonneg ‖De φ‖]) (by positivity)
  have n3 := (abs_norm_sub_norm_le _ _).trans n2; rw [h.2] at n3
  --> n3 : |1 - ‖io φ‖| ≤ 2 * δ
  have n4 : 1/2 ≤ ‖io φ‖ := by linarith [(abs_le.1 n3).2]
  have n5 : 0 < ‖io φ‖ := by linarith
  refine ⟨_, nrm p (norm_pos_iff.1 n5), ?_, ?_⟩
  --> ⊢ ‖De (‖io φ‖⁻¹ • φ)‖ ≤ 6 * δ
  · rw [map_smul, norm_smul_of_nonneg (by positivity), inv_mul_le_iff₀ n5]; /-> ⊢ ‖De φ‖ ≤ ‖io φ‖ * (6 * δ) -/ nlinarith
  --> ⊢ ‖io f - io (‖io φ‖⁻¹ • φ)‖ ≤ 6 * δ
  · have : io f-io (‖io φ‖⁻¹•φ) = (io f-io φ) - (1-‖io φ‖)•io (‖io φ‖⁻¹•φ) := by
      rw [sub_smul, one_smul, map_smul, smul_inv_smul₀ n5.ne']; /-> ⊢ io f - ‖io φ‖⁻¹ • io φ = io f - io φ - (‖io φ‖⁻¹ • io φ - io φ) -/ abel
    rw [this]; grw [norm_sub_le]; rw [norm_smul, (nrm p (norm_pos_iff.1 n5)).2, Real.norm_eq_abs]; /-> ⊢ ‖io f - io φ‖ + |1 - ‖io φ‖| * 1 ≤ 6 * δ -/ linarith
lemma exSt : ∃ f, St f := by
  let B : ContDiffBump (0:X) := ⟨10,11,by norm_num,by norm_num⟩
  let v (x : X) := (co 0 (x 0)-co 0 (x 1))*(co 0 (x 0)-co 0 (x 2))*(co 0 (x 1)-co 0 (x 2))*(co 0 (x 3)-co 0 (x 4))*(co 0 (x 3)-co 0 (x 5))*(co 0 (x 4)-co 0 (x 5))
  have s : Sm fun x : X => v x * expNegInvGlue (100-∑ i, S (x i)) := sm_mul (by unfold v; fun_prop) (sm_comp (f := expNegInvGlue) expNegInvGlue.contDiff (by fun_prop))
  let f : TS := ⟨_, s, cs_r (HasCompactSupport.intro (isCompact_closedBall 0 10) fun x h => expNegInvGlue.zero_of_nonpos (by
    --> x : X;  h : x ∉ Metric.closedBall 0 10  ⊢ 100 - ∑ i, S (x i) ≤ 0
    simp [pi_norm_le_iff_of_nonneg, -not_le] at h
    --> h : ∃ x_1, ¬‖x x_1‖ ≤ 10
    obtain ⟨i,h⟩ := h
    --> i : Fin 6;  h : ¬‖x i‖ ≤ 10
    have := Finset.single_le_sum (fun i _ => S0 (x i)) (Finset.mem_univ i)
    --> this : S (x i) ≤ ∑ x_1, S (x x_1)
    rw [S_eq] at this; /-> this : ‖x i‖ ^ 2 ≤ ∑ x_1, S (x x_1) -/ nlinarith [not_le.1 h]))⟩
  refine ⟨_, nrm (f := f) (fun i j a c x => ?_) fun h => ?_⟩
  --> i j : Fin 6;  a : i ≠ j;  c : ↑i < 3 ↔ ↑j < 3;  x : Fin 6 → Space
  --> ⊢ ↑f (x ∘ ⇑(Equiv.swap i j)) = -↑f x
  · have : v (x∘Equiv.swap i j) = -v x := by
      fin_cases i <;> fin_cases j <;> simp at a c <;> simp [v, Equiv.swap_apply_def, -mul_eq_mul_right_iff] <;> ring
    simp only [f, this, Function.comp_apply, Equiv.sum_comp (Equiv.swap i j) fun i => S (x i), neg_mul]
  --> h : io f = 0  ⊢ False
  · have := congrFun ((s.ct.ae_eq_iff_eq volume continuous_zero).1 ((EventuallyEq.symm (rio f)).trans (Lp.eq_zero_iff_ae_eq_zero.1 h))) fun i => (i.val:ℝ)•b 0
    --> this : (v fun i => ↑↑i • b 0) * expNegInvGlue (100 - ∑ i, S ((fun i => ↑↑i • b 0) i)) = 0 fun i => ↑↑i • b 0
    simp [v, S, Fin.sum_univ_six] at this; /-> this : (((1 - 2 = 0 ∨ 3 - 4 = 0) ∨ 3 - 5 = 0) ∨ 4 - 5 = 0) ∨ 100 ≤ 1 + 2 ^ 2 + 3 ^ 2 + 4 ^ 2 + 5 ^ 2 -/ norm_num at this
lemma near {δ : ℝ} (h : 0 < δ) : ∃ f, St f ∧ q f f ≤ δ := by
  obtain ⟨f,s⟩ := exSt
  --> f : ↥TS;  s : St f
  obtain ⟨_,⟨_,t,rfl⟩,l⟩ := exists_lt_of_csInf_lt (s := system.energy '' {ψ | system.IsState ψ}) ⟨_,_,s.st,rfl⟩ (lt_add_of_pos_right system.groundEnergy h)
  --> w✝ : (Fin 6 → Space) → ℝ;  t : w✝ ∈ {ψ | system.IsState ψ}
  --> l : system.energy w✝ < system.groundEnergy + δ
  obtain ⟨g,k,rfl⟩ := toSt t
  --> g : ↥TS;  k : St g;  t : ↑g ∈ {ψ | system.IsState ψ};  l : system.energy ↑g < system.groundEnergy + δ
  exact ⟨g,k,by linarith [k.en]⟩
def RB (s : ℝ) (φ : TS) (B : ℝ) := ∀ ξ, Pa ξ → 2*⟪io φ,io ξ⟫-q ξ ξ-s*‖io ξ‖^2 ≤ B
lemma pa0 : Pa 0 := fun _ _ _ _ _ => by simp
lemma RB.pos {s φ B} (h : RB s φ B) : 0 ≤ B := by simpa [q] using h 0 pa0
lemma RB.mul {s φ B} (h : RB s φ B) (s0 : 0 < s) (c : ℝ) : RB s (c•φ) (c^2*B) := fun ξ p => by
  --> ⊢ 2 * ⟪io (c • φ), io ξ⟫ - q ξ ξ - s * ‖io ξ‖ ^ 2 ≤ c ^ 2 * B
  by_cases k : c = 0
  --> k : c = 0
  · simp [k]; /-> ⊢ -q ξ ξ ≤ s * ‖io ξ‖ ^ 2 -/ nlinarith [qpos p, sq_nonneg ‖io ξ‖]
  --> k : ¬c = 0
  grw [← h _ (p.mul c⁻¹)]; simp only [qsm, map_smul, nsq, real_inner_smul_left, real_inner_smul_right]; apply le_of_eq; /-> ⊢ 2 * (c * ⟪io φ, io ξ⟫) - q ξ ξ - s * ‖io ξ‖ ^ 2 = c ^ 2 * (2 * (c⁻¹ * ⟪io φ, io ξ⟫) - c⁻¹ ^ 2 * q ξ ξ - s * (c⁻¹ ^ 2 * ‖io ξ‖ ^ 2)) -/ field_simp
lemma quad {p d B : ℝ} (h : 0 < d) : p^2/d ≤ B ↔ ∀ k, 2*k*p-k^2*d ≤ B :=
  ⟨fun l k => le_trans (by rw [le_div_iff₀ h]; linarith [sq_nonneg (p-k*d)]) l, fun l => le_trans (by apply le_of_eq; field_simp; ring) (l (p/d))⟩
lemma res_iff {s φ B} (s0 : 0 < s) : system.resolvent s φ.1 ≤ B ↔ RB s φ B := by
  have k : ∀ B ξ, St ξ → ((∫ x, φ.1 x*ξ.1 x)^2/(system.energy ξ.1-system.groundEnergy+s) ≤ B ↔ ∀ k : ℝ, 2*⟪io φ,io (k•ξ)⟫-q (k•ξ) (k•ξ)-s*‖io (k•ξ)‖^2 ≤ B) := fun B ξ h => by
    --> ξ : ↥TS;  h : St ξ
    --> ⊢ (∫ (x : X), ↑φ x * ↑ξ x) ^ 2 / (system.energy ↑ξ - system.groundEnergy + s) ≤ B ↔ ∀ (k : ℝ), 2 * ⟪io φ, io (k • ξ)⟫ - q (k • ξ) (k • ξ) - s * ‖io (k • ξ)‖ ^ 2 ≤ B
    rw [h.en, add_sub_cancel_right, ← (rio φ).ip (rio ξ), quad (by linarith [qpos h.1])]
    --> ⊢ (∀ (k : ℝ), 2 * k * ⟪io φ, io ξ⟫ - k ^ 2 * (q ξ ξ + s) ≤ B) ↔ …
    simp only [qsm, map_smul, nsq, real_inner_smul_right, h.2]; /-> ⊢ … ↔ ∀ (k : ℝ), 2 * (k * ⟪io φ, io ξ⟫) - k ^ 2 * q ξ ξ - s * (k ^ 2 * 1 ^ 2) ≤ B -/ refine forall_congr' fun k => ⟨?_,?_⟩ <;> intro <;> linarith
  have a : ∀ B, RB s φ B → B ∈ upperBounds ((fun ξ => (∫ x, φ.1 x*ξ x)^2/(system.energy ξ-system.groundEnergy+s)) '' {ξ | system.IsState ξ}) := by
    rintro B h _ ⟨_,t,rfl⟩; obtain ⟨ξ,p,rfl⟩ := toSt t
    --> h : RB s φ B;  ξ : ↥TS;  p : St ξ;  t : ↑ξ ∈ {ξ | system.IsState ξ}
    --> ⊢ (fun ξ => (∫ (x : X), ↑φ x * ξ x) ^ 2 / (system.energy ξ - system.groundEnergy + s)) ↑ξ ≤ B
    exact (k B ξ p).2 fun k => h _ (p.1.mul k)
  refine ⟨fun h ξ p => ?_, fun h => Real.sSup_le (a B h) h.pos⟩
  --> h : system.resolvent s ↑φ ≤ B;  ξ : ↥TS;  p : Pa ξ  ⊢ 2 * ⟪io φ, io ξ⟫ - q ξ ξ - s * ‖io ξ‖ ^ 2 ≤ B
  have bd := a (‖io φ‖^2/s) fun ξ p => by rw [le_div_iff₀ s0]; /-> p✝ : Pa ξ✝  ⊢ (2 * ⟪io φ, io ξ⟫ - q ξ ξ - s * ‖io ξ‖ ^ 2) * s ≤ ‖io φ‖ ^ 2 -/ nlinarith [ics (io φ) (io ξ) s, qpos p]
  --> bd : ‖io φ‖ ^ 2 / s ∈ upperBounds ((fun ξ => (∫ (x : X), ↑φ x * ξ x) ^ 2 / (system.energy ξ - system.groundEnergy + s)) '' {ξ | system.IsState ξ})
  have l := fun ξ (t : St ξ) => (k B ξ t).1 ((le_csSup ⟨_,bd⟩ ⟨_,t.st,rfl⟩).trans h)
  --> l : ∀ (ξ : ↥TS), St ξ → ∀ (k : ℝ), 2 * ⟪io φ, io (k • ξ)⟫ - q (k • ξ) (k • ξ) - s * ‖io (k • ξ)‖ ^ 2 ≤ B
  by_cases z : io ξ = 0
  --> z : io ξ = 0
  · simpa [q,z] using l _ exSt.choose_spec 0
  --> z : ¬io ξ = 0
  · have := l _ (nrm p z) ‖io ξ‖; /-> this : 2 * ⟪io φ, io (‖io ξ‖ • ‖io ξ‖⁻¹ • ξ)⟫ - q (‖io ξ‖ • ‖io ξ‖⁻¹ • ξ) (‖io ξ‖ • ‖io ξ‖⁻¹ • ξ) - s * ‖io (‖io ξ‖ • ‖io ξ‖⁻¹ • ξ)‖ ^ 2 ≤ B -/ rwa [smul_inv_smul₀ (norm_ne_zero_iff.2 z)] at this
def dn (s : ℝ) (φ : TS) := q φ φ+1156*system.resolvent s φ.1
lemma dn0 {s φ} (s0 : 0 < s) (h : St φ) : 1/(34+s) ≤ dn s φ := by
  have k0 : 0 < 1/(34+s) := by positivity
  have k1 : 1/(34+s)*(34+s) = 1 := by field_simp
  generalize 1/(34+s) = k at *
  --> k : ℝ;  k0 : 0 < k;  k1 : k * (34 + s) = 1  ⊢ k ≤ dn s φ
  have := (res_iff (φ := φ) s0).1 le_rfl _ (h.1.mul k)
  --> this : 2 * ⟪io φ, io (k • φ)⟫ - q (k • φ) (k • φ) - s * ‖io (k • φ)‖ ^ 2 ≤ system.resolvent s ↑φ
  simp only [qsm, map_smul, nsq, real_inner_smul_right, real_inner_self_eq_norm_sq, h.2] at this
  --> this : 2 * (k * 1 ^ 2) - k ^ 2 * q φ φ - s * (k ^ 2 * 1 ^ 2) ≤ system.resolvent s ↑φ
  have a : 34*k ≤ 1 := by nlinarith
  have a : 1156*k^2 ≤ 1 := by nlinarith
  unfold dn; /-> ⊢ k ≤ q φ φ + 1156 * system.resolvent s ↑φ -/ nlinarith [qpos h.1]
def Rs (s : ℝ) (g : TS) := (fun φ => 2*(∫ x, g.1 x*φ x)^2/(system.energy φ-system.groundEnergy+34^2*system.resolvent s φ)) '' {φ | system.IsState φ}
lemma Rs_eq (s g) : Rs s g = (fun φ => 2*(⟪io g,io φ⟫^2/dn s φ)) '' {φ | St φ} := by
  have : {φ | system.IsState φ} = Subtype.val '' {φ | St φ} := Set.ext fun φ => ⟨toSt, by rintro ⟨f,h,rfl⟩; /-> f : ↥TS;  h : f ∈ {φ | St φ}  ⊢ ↑f ∈ {φ | system.IsState φ} -/ exact h.st⟩
  rw [Rs,this,Set.image_image]; refine Set.image_congr fun φ h => ?_
  --> φ : ↥TS;  h : φ ∈ {φ | St φ}
  --> ⊢ 2 * (∫ (x : X), ↑g x * ↑φ x) ^ 2 / (system.energy ↑φ - system.groundEnergy + 34 ^ 2 * system.resolvent s ↑φ) = 2 * (⟪io g, io φ⟫ ^ 2 / dn s φ)
  rw [St.en h, (rio g).ip (rio φ), dn]; /-> ⊢ 2 * (∫ (x : X), ↑g x * ↑φ x) ^ 2 / (q φ φ + system.groundEnergy - system.groundEnergy + 34 ^ 2 * system.resolvent s ↑φ) = 2 * ((∫ (x : X), ↑g x * ↑φ x) ^ 2 / (q φ φ + 1156 * system.resolvent s ↑φ)) -/ norm_num [mul_div_assoc]
lemma Rs0 {s} (s0 : 0 < s) (g) : 0 ≤ sSup (Rs s g) := Real.sSup_nonneg (by
  --> ⊢ ∀ x ∈ Rs s g, 0 ≤ x
  rw [Rs_eq]; rintro _ ⟨φ,h,rfl⟩; have : 0 < dn s φ := lt_of_lt_of_le (by positivity) (dn0 s0 h); /-> φ : ↥TS;  h : φ ∈ {φ | St φ}  ⊢ 0 ≤ (fun φ => 2 * (⟪io g, io φ⟫ ^ 2 / dn s φ)) φ -/ positivity)
lemma Rs_ge {s φ B} (s0 : 0 < s) (g) (p : Pa φ) (h : RB s φ B) : 2*(2*⟪io g,io φ⟫-q φ φ-1156*B) ≤ sSup (Rs s g) := by
  by_cases z : io φ = 0
  --> z : io φ = 0
  · simp [q,z]; /-> ⊢ -(2 * (1156 * B)) ≤ sSup (Rs s g) -/ linarith [Rs0 s0 g, h.pos]
  --> z : ¬io φ = 0
  rw [Rs_eq]; have t := nrm p z
  --> t : St (‖io φ‖⁻¹ • φ)
  --> ⊢ 2 * (2 * ⟪io g, io φ⟫ - q φ φ - 1156 * B) ≤ sSup ((fun φ => 2 * (⟪io g, io φ⟫ ^ 2 / dn s φ)) '' {φ | St φ})
  refine le_csSup_of_le ⟨2*(‖io g‖^2/(1/(34+s))), ?_⟩ ⟨_,t,rfl⟩ ?_
  --> ⊢ 2 * (‖io g‖ ^ 2 / (1 / (34 + s))) ∈ upperBounds ((fun φ => 2 * (⟪io g, io φ⟫ ^ 2 / dn s φ)) '' {φ | St φ})
  · rintro _ ⟨φ,h,rfl⟩; dsimp only; rw [← sq_abs]; gcongr
    --> p : Pa φ✝;  h✝ : RB s φ✝ B;  z : ¬io φ✝ = 0;  t : St (‖io φ✝‖⁻¹ • φ✝);  h : φ ∈ {φ | St φ}
    --> ⊢ |⟪io g, io φ⟫| ≤ ‖io g‖
    · simpa [h.2] using abs_real_inner_le_norm (io g) (io φ)
    --> p : Pa φ✝;  h✝ : RB s φ✝ B;  z : ¬io φ✝ = 0;  t : St (‖io φ✝‖⁻¹ • φ✝);  h : φ ∈ {φ | St φ}
    --> ⊢ 1 / (34 + s) ≤ dn s φ
    · exact dn0 s0 h
  --> ⊢ 2 * (2 * ⟪io g, io φ⟫ - q φ φ - 1156 * B) ≤ (fun φ => 2 * (⟪io g, io φ⟫ ^ 2 / dn s φ)) (‖io φ‖⁻¹ • φ)
  dsimp only; gcongr 2 * ?_
  --> ⊢ 2 * ⟪io g, io φ⟫ - q φ φ - 1156 * B ≤ ⟪io g, io (‖io φ‖⁻¹ • φ)⟫ ^ 2 / dn s (‖io φ‖⁻¹ • φ)
  refine le_trans ?_ ((quad (lt_of_lt_of_le (by positivity) (dn0 s0 t))).1 le_rfl ‖io φ‖)
  --> ⊢ 2 * ⟪io g, io φ⟫ - q φ φ - 1156 * B ≤ 2 * ‖io φ‖ * ⟪io g, io (‖io φ‖⁻¹ • φ)⟫ - ‖io φ‖ ^ 2 * dn s (‖io φ‖⁻¹ • φ)
  unfold dn; grw [(res_iff s0).2 (h.mul s0 _)]
  --> ⊢ 2 * ⟪io g, io φ⟫ - q φ φ - 1156 * B ≤ … - ‖io φ‖ ^ 2 * (q (‖io φ‖⁻¹ • φ) (‖io φ‖⁻¹ • φ) + 1156 * (‖io φ‖⁻¹ ^ 2 * B))
  simp only [qsm, map_smul, real_inner_smul_right]; have := norm_ne_zero_iff.2 z; apply le_of_eq; field_simp; /-> this : ‖io φ‖ ≠ 0  ⊢ 2 * ⟪io g, io φ⟫ - q φ φ - 1156 * B = 2 * ⟪io g, io φ⟫ - (q φ φ + 1156 * B) -/ ring
lemma upper {g} (p : Pa g) : system.response 34 g.1 ≤ 0.00172722*q g g+0.000001552*‖io g‖^2 := by
  have s0 : (0:ℝ) < 1e-9 := by norm_num
  refine ciInf_le_of_le ⟨0, by rintro _ ⟨s,rfl⟩; exact Rs0 s.2 g⟩ ⟨1e-9,s0⟩ ?_
  --> ⊢ sSup ((fun φ => 2 * (∫ (x : Fin 6 → Space), ↑g x * φ x) ^ 2 / (system.energy φ - system.groundEnergy + 34 ^ 2 * system.resolvent (↑⟨1e-9, s0⟩) φ)) '' {φ | system.IsState φ}) ≤ …
  change sSup (Rs 1e-9 g) ≤ _
  --> ⊢ sSup (Rs 1e-9 g) ≤ 172722e-8 * q g g + 1552e-9 * ‖io g‖ ^ 2
  have q0 := qpos p
  --> q0 : 0 ≤ q g g
  rw [Rs_eq]; refine Real.sSup_le ?_ (by positivity)
  --> ⊢ ∀ x ∈ (fun φ => 2 * (⟪io g, io φ⟫ ^ 2 / dn 1e-9 φ)) '' {φ | St φ}, x ≤ …
  rintro _ ⟨φ,h,rfl⟩; dsimp only
  --> φ : ↥TS;  h : φ ∈ {φ | St φ}
  --> ⊢ 2 * (⟪io g, io φ⟫ ^ 2 / dn 1e-9 φ) ≤ 172722e-8 * q g g + 1552e-9 * ‖io g‖ ^ 2
  rw [← le_div_iff₀' two_pos, quad (lt_of_lt_of_le (by positivity) (dn0 s0 h))]; intro k
  --> k : ℝ  ⊢ 2 * k * ⟪io g, io φ⟫ - k ^ 2 * dn 1e-9 φ ≤ (172722e-8 * q g g + 1552e-9 * ‖io g‖ ^ 2) / 2
  have a := ((res_iff (φ := φ) s0).1 le_rfl).mul s0 k _ ((p.mul (0.99888/1156)).add (h.1.mul (0.0007*k)))
  --> a : 2 * ⟪io (k • φ), io ((0.99888 / 1156) • g + (7e-4 * k) • φ)⟫ - q ((0.99888 / 1156) • g + (7e-4 * k) • φ) ((0.99888 / 1156) • g + (7e-4 * k) • φ) - 1e-9 * ‖io ((0.99888 / 1156) • g + (7e-4 * k) • φ)‖ ^ 2 ≤ k ^ 2 * system.resolvent 1e-9 ↑φ
  simp only [qadd, ql, qr, map_add, map_smul, norm_add_sq_real, nsq, inner_add_right, real_inner_smul_left, real_inner_smul_right, real_inner_self_eq_norm_sq, real_inner_comm (io g) (io φ)] at a
  --> a : 2 * (0.99888 / 1156 * (k * ⟪io g, io φ⟫) + 7e-4 * k * (k * ‖io φ‖ ^ 2)) - (0.99888 / 1156 * (0.99888 / 1156 * q g g) + 2 * (7e-4 * k * (0.99888 / 1156 * q g φ)) + 7e-4 * k * (7e-4 * k * q φ φ)) - 1e-9 * ((0.99888 / 1156) ^ 2 * ‖io g‖ ^ 2 + 2 * (7e-4 * k * (0.99888 / 1156 * ⟪io g, io φ⟫)) + (7e-4 * k) ^ 2 * ‖io φ‖ ^ 2) ≤ k ^ 2 * system.resolvent 1e-9 ↑φ
  unfold dn
  --> ⊢ 2 * k * ⟪io g, io φ⟫ - k ^ 2 * (q φ φ + 1156 * system.resolvent 1e-9 ↑φ) ≤ …
  linarith [qcs p h.1 (1429*k), ics (io g) (io φ) (1444*k), mul_nonneg (sq_nonneg k) (qpos h.1), sq_nonneg ‖io g‖, sq_nonneg (k*‖io φ‖)]
lemma lower (g) {φ w} (p : Pa φ) (pw : Pa w) {z : ℝ} (z0 : 0 < z) (z1 : z ≤ 1) (h : ‖io φ-De w‖ ≤ z^2) :
    2*(2*⟪io g,io φ⟫-q φ φ-1156*q w w) - 2*z*‖io g‖^2 - 12000*z^2 ≤ system.response 34 g.1 := by
  refine le_ciInf fun ⟨s,s0⟩ => ?_
  --> x✝ : ↑(Set.Ioi 0);  s : ℝ;  s0 : s ∈ Set.Ioi 0
  --> ⊢ … ≤ sSup ((fun φ => 2 * (∫ (x : Fin 6 → Space), ↑g x * φ x) ^ 2 / (system.energy φ - system.groundEnergy + 34 ^ 2 * system.resolvent (↑⟨s, s0⟩) φ)) '' {φ | system.IsState φ})
  have s0 : 0 < s := s0
  --> ⊢ … ≤ sSup ((fun φ => … / (… + 34 ^ 2 * system.resolvent (↑⟨s, s0✝⟩) φ)) '' {φ | system.IsState φ})
  have t0 : 0 < z^2 := by positivity
  obtain ⟨χ,pc,r⟩ := solve p t0 (δ := min (z^2) √(s*z^2)) (by positivity)
  --> χ : ↥TS;  pc : Pa χ;  r : ‖De χ + z ^ 2 • io χ - io φ‖ ≤ min (z ^ 2) √(s * z ^ 2)
  obtain ⟨ξ,px,rfl⟩ : ∃ ξ, Pa ξ ∧ φ = z^2•χ+ξ := ⟨_, p.add (pc.mul (-z^2)), by module⟩
  --> ⊢ 2 * (2 * ⟪io g, io (z ^ 2 • χ + ξ)⟫ - q (z ^ 2 • χ + ξ) (z ^ 2 • χ + ξ) - 1156 * q w w) - 2 * z * ‖io g‖ ^ 2 - 12000 * z ^ 2 ≤ …
  rw [show De χ+z^2•io χ-io (z^2•χ+ξ) = De χ-io ξ by rw [map_add,map_smul]; abel, le_min_iff, Real.le_sqrt (norm_nonneg _) (by positivity)] at r
  --> r : ‖De χ - io ξ‖ ≤ z ^ 2 ∧ ‖De χ - io ξ‖ ^ 2 ≤ s * z ^ 2
  refine le_trans ?_ (Rs_ge (B := q χ χ+z^2) s0 g px fun η pe => ?_)
  --> ⊢ … ≤ 2 * (2 * ⟪io g, io ξ⟫ - q ξ ξ - 1156 * (q χ χ + z ^ 2))
  · have a := (real_inner_le_norm _ (io χ)).trans (mul_le_mul_of_nonneg_right h (norm_nonneg _))
    --> a : ⟪io (z ^ 2 • χ + ξ) - De w, io χ⟫ ≤ z ^ 2 * ‖io χ‖
    have c := (real_inner_le_norm _ (io χ)).trans (mul_le_mul_of_nonneg_right r.1 (norm_nonneg _))
    --> c : ⟪De χ - io ξ, io χ⟫ ≤ z ^ 2 * ‖io χ‖
    have d : -1 ≤ q χ ξ := by
      have := pow_le_one₀ (n := 2) (norm_nonneg _) (r.1.trans (pow_le_one₀ z0.le z1))
      --> this : ‖De χ - io ξ‖ ^ 2 ≤ 1
      rw [norm_sub_sq_real] at this; unfold q; /-> this : ‖De χ‖ ^ 2 - 2 * ⟪De χ, io ξ⟫ + ‖io ξ‖ ^ 2 ≤ 1  ⊢ -1 ≤ ⟪De χ, io ξ⟫ -/ linarith [sq_nonneg ‖De χ‖, sq_nonneg ‖io ξ‖]
    have d := mul_le_mul_of_nonneg_left d t0.le
    --> d : z ^ 2 * -1 ≤ z ^ 2 * q χ ξ
    have k := qcs pw pc 1
    --> k : 2 * 1 * q w χ ≤ q w w + 1 ^ 2 * q χ χ
    have l := mul_nonneg (sq_nonneg (z^2)) (qpos pc)
    --> l : 0 ≤ (z ^ 2) ^ 2 * q χ χ
    rw [qadd,qsm,ql]
    --> ⊢ 2 * (2 * ⟪io g, io (z ^ 2 • χ + ξ)⟫ - ((z ^ 2) ^ 2 * q χ χ + 2 * (z ^ 2 * q χ ξ) + q ξ ξ) - 1156 * q w w) - 2 * z * ‖io g‖ ^ 2 - 12000 * z ^ 2 ≤ …
    simp only [q, map_add, map_smul, inner_add_left, inner_sub_left, inner_add_right, real_inner_smul_left, real_inner_smul_right, real_inner_self_eq_norm_sq] at a c d k l ⊢
    --> d : z ^ 2 * -1 ≤ z ^ 2 * ⟪De χ, io ξ⟫;  k : 2 * 1 * ⟪De w, io χ⟫ ≤ ⟪De w, io w⟫ + 1 ^ 2 * ⟪De χ, io χ⟫
    --> l : 0 ≤ (z ^ 2) ^ 2 * ⟪De χ, io χ⟫
    --> a : z ^ 2 * ‖io χ‖ ^ 2 + ⟪io ξ, io χ⟫ - ⟪De w, io χ⟫ ≤ z ^ 2 * ‖io χ‖
    --> c : ⟪De χ, io χ⟫ - ⟪io ξ, io χ⟫ ≤ z ^ 2 * ‖io χ‖
    --> ⊢ 2 * (2 * (z ^ 2 * ⟪io g, io χ⟫ + ⟪io g, io ξ⟫) - ((z ^ 2) ^ 2 * ⟪De χ, io χ⟫ + 2 * (z ^ 2 * ⟪De χ, io ξ⟫) + ⟪De ξ, io ξ⟫) - 1156 * ⟪De w, io w⟫) - 2 * z * ‖io g‖ ^ 2 - 12000 * z ^ 2 ≤ 2 * (2 * ⟪io g, io ξ⟫ - ⟪De ξ, io ξ⟫ - 1156 * (⟪De χ, io χ⟫ + z ^ 2))
    linarith [mul_le_mul_of_nonneg_left (ics (io g) (io χ) z) z0.le, sq_nonneg (z*(‖io χ‖-2)), sq_nonneg (z*‖io χ‖), mul_le_mul_of_nonneg_left z1 (sq_nonneg (z*‖io χ‖))]
  --> η : ↥TS;  pe : Pa η  ⊢ 2 * ⟪io ξ, io η⟫ - q η η - s * ‖io η‖ ^ 2 ≤ q χ χ + z ^ 2
  · have a := ics (De χ-io ξ) (io η) (-s)
    --> a : 2 * -s * ⟪De χ - io ξ, io η⟫ ≤ ‖De χ - io ξ‖ ^ 2 + (-s) ^ 2 * ‖io η‖ ^ 2
    have k := mul_le_mul_of_nonneg_left (qcs pc pe 1) s0.le
    --> k : s * (2 * 1 * q χ η) ≤ s * (q χ χ + 1 ^ 2 * q η η)
    rw [inner_sub_left] at a; unfold q at *
    --> a : 2 * -s * (⟪De χ, io η⟫ - ⟪io ξ, io η⟫) ≤ ‖De χ - io ξ‖ ^ 2 + (-s) ^ 2 * ‖io η‖ ^ 2
    --> k : s * (2 * 1 * ⟪De χ, io η⟫) ≤ s * (⟪De χ, io χ⟫ + 1 ^ 2 * ⟪De η, io η⟫)
    --> ⊢ 2 * ⟪io ξ, io η⟫ - ⟪De η, io η⟫ - s * ‖io η‖ ^ 2 ≤ ⟪De χ, io χ⟫ + z ^ 2
    apply le_of_mul_le_mul_left _ s0; /-> ⊢ s * (2 * ⟪io ξ, io η⟫ - ⟪De η, io η⟫ - s * ‖io η‖ ^ 2) ≤ s * (⟪De χ, io χ⟫ + z ^ 2) -/ linarith [r.2]
end
section

variable {f g : X → ℝ}
lemma Ch.cu (C : Ch) (h : Continuous f) (c : CS f) : Cv (fun m x => u m (C.l x)*f x) fun x => ‖C.l x‖⁻¹*f x :=
  C.cv (fun _ t => t) continuous_snd 1 (fun m d => by rw [abs_of_pos (u0 m d)]; nlinarith [u0 m d]) h c
lemma Cv.add {F G} (h : Cv F f) (k : Cv G g) : Cv (fun m x => F m x+G m x) fun x => f x+g x :=
  ⟨fun m => (h.1 m).add (k.1 m), h.2.1.add k.2.1, by simpa only [integral_add (h.1 _) (k.1 _), integral_add h.2.1 k.2.1] using h.2.2.add k.2.2⟩
lemma Cv.mul {F} (h : Cv F f) (c : ℝ) : Cv (fun m x => c*F m x) fun x => c*f x :=
  ⟨fun m => (h.1 m).const_mul c, h.2.1.const_mul c, by simpa only [integral_const_mul] using h.2.2.const_mul c⟩
lemma Wcv (h : Continuous f) (c : CS f) : Cv (fun m x => Wp (u m) x*f x) fun x => W0 x*f x :=
  Wind (fun F => Cv (fun m x => F (u m) x*f x) fun x => F (fun d => ‖d‖⁻¹) x*f x) (fun a => ⟨fun _ => by dsimp only; ig, by ig, tendsto_const_nhds⟩)
    (fun _ _ a c => by simpa only [add_mul] using a.add c) fun a C => by simpa only [mul_assoc] using (C.cu h c).mul a
def Vi (i : Fin 6) (x : X) := ∑ j, od i j*‖x i-x j‖⁻¹ - ∑ A, ZZ A*‖x i-RR A‖⁻¹
def ki (i : Fin 6) (f : X → ℝ) (x : X) := ∑ k, D (e i k) f x^2
def er (i : Fin 6) (f : X → ℝ) (x : X) := (∑ j, od i j*ki j f x)/2 + (W0 x-Vi i x)*f x^2
lemma gr_ki (i f x) : gr f f x = ∑ j, od i j*ki j f x + ki i f x := by
  simp only [gr, ← sq]; change ∑ j, ki j f x = _
  --> ⊢ ∑ j, ki j f x = ∑ j, od i j * ki j f x + ki i f x
  fin_cases i <;> simp [Fin.sum_univ_six, od] <;> ring
lemma er_int (i) (s : Sm f) (c : CS f) (h : Continuous g) : Integrable fun x => g x*er i f x := by
  have a : Continuous fun x => g x*f x^2 := by fun_prop
  have k : CS fun x => g x*f x^2 := by cs
  have j := fun j => hi (fun x => od i j*(‖x i-x j‖⁻¹*(g x*f x^2))) (by
    --> j : Fin 6  ⊢ Integrable (fun x => od i j * (‖x i - x j‖⁻¹ * (g x * f x ^ 2))) volume
    by_cases h : i = j
    --> h : i = j
    · simp [od,h]
    --> h : ¬i = j
    · simpa using ((c2 i j h).cu a k).2.1.const_mul (od i j))
  --> j : ∀ (j : Fin 6), HI (fun x => od i j * (‖x i - x j‖⁻¹ * (g x * f x ^ 2))) (∫ (x : X), od i j * (‖x i - x j‖⁻¹ * (g x * f x ^ 2)))
  refine (((((hi (fun x => g x*(∑ j, od i j*ki j f x)/2) (by unfold ki; ig)).add (hi _ (Wcv a k).2.1)).add ((HI.sum j).mul (-1))).add (HI.sum fun A => (hi _ ((c1 i (RR A)).cu a k).2.1).mul (ZZ A))).cg fun x => ?_).1
  --> x : X
  --> ⊢ g x * er i f x = (g x * ∑ j, od i j * ki j f x) / 2 + W0 x * (g x * f x ^ 2) + -1 * ∑ i_1, od i i_1 * (‖x i - x i_1‖⁻¹ * (g x * f x ^ 2)) + ∑ i_1, ZZ i_1 * (‖(c1 i (RR i_1)).l x‖⁻¹ * (g x * f x ^ 2))
  simp only [er, Vi, c1l, ← mul_assoc, ← Finset.sum_mul]; /-> ⊢ g x * ((∑ j, od i j * ki j f x) / 2 + (W0 x - (∑ j, od i j * ‖x i - x j‖⁻¹ - ∑ A, ZZ A * ‖x i - RR A‖⁻¹)) * f x ^ 2) = (g x * ∑ j, od i j * ki j f x) / 2 + W0 x * g x * f x ^ 2 + (-1 * ∑ i_1, od i i_1 * ‖x i - x i_1‖⁻¹) * g x * f x ^ 2 + (∑ i_1, ZZ i_1 * ‖x i - RR i_1‖⁻¹) * g x * f x ^ 2 -/ ring
lemma Wr_eq (i) (x : X) (z) : W0 (Function.update x i z)-Vi i (Function.update x i z) = W0 x-Vi i x := by
  obtain ⟨F,h⟩ : ∃ F : Space → Space → ℝ, ∀ a c, ‖a-c‖⁻¹ = F a c+F c a := ⟨fun a c => ‖a-c‖⁻¹/2, fun a c => by simp only [norm_sub_rev c a]; /-> a c : Space  ⊢ ‖a - c‖⁻¹ = ‖a - c‖⁻¹ / 2 + ‖a - c‖⁻¹ / 2 -/ ring⟩
  fin_cases i <;> simp [W0,Wp,Vi,Fin.sum_univ_six,od,h] <;> ring
lemma sep (φ : TS) (i) (R : ℝ) (h : ∀ x, φ.1 x ≠ 0 → R+1 ≤ ‖x i‖ ∧ ∀ j ≠ i, ‖x j‖ ≤ R) (a : ∀ σ : GG, σ.1 i = i → ∀ x, φ.1 (pm σ x) = sg σ*φ.1 x) : 0 ≤ q φ φ := by
  have p := qpos (paP φ)
  --> p : 0 ≤ q (PP φ) (PP φ)
  rw [q, (orth (rDe _) (paP φ).asH φ).1, ← q, qs, q] at p
  --> p : 0 ≤ ⟪De φ, io (PP φ)⟫
  have : ∀ σ : GG, sg σ*⟪De φ,io (ac σ φ)⟫ = if σ.1 i = i then q φ φ else 0 := fun σ => by
    --> σ : ↥GG  ⊢ sg ↑σ * ⟪De φ, io ((ac ↑σ) φ)⟫ = if ↑σ i = i then q φ φ else 0
    split_ifs with k
    --> k : ↑σ i = i  ⊢ sg ↑σ * ⟪De φ, io ((ac ↑σ) φ)⟫ = q φ φ
    · rw [show ac σ φ = sg σ•φ from Subtype.ext (funext (a σ k)), map_smul, real_inner_smul_right, ← mul_assoc, sg2, one_mul, q]
    --> k : ¬↑σ i = i  ⊢ sg ↑σ * ⟪De φ, io ((ac ↑σ) φ)⟫ = 0
    have : ∀ x, Hm W0 φ.1 x*φ.1 (pm σ x) = 0 := fun x => by
      --> x : X  ⊢ Hm W0 (↑φ) x * ↑φ ((pm ↑σ) x) = 0
      by_cases z : φ.1 (pm σ x) = 0
      --> z : ↑φ ((pm ↑σ) x) = 0
      · simp [z]
      --> z : ¬↑φ ((pm ↑σ) x) = 0
      have l := (h _ z).2 (σ.1.symm i) (fun e => k (by simpa using (congrArg σ.1 e).symm))
      --> l : ‖(pm ↑σ) x ((Equiv.symm ↑σ) i)‖ ≤ R
      simp at l
      --> l : ‖x i‖ ≤ R
      have z : φ.1 =ᶠ[𝓝 x] fun _ => 0 := by
        filter_upwards [((continuous_apply i).norm.tendsto x).eventually_lt_const (show _ < R+1 by linarith)] with y hy
        --> y : X;  hy : ‖y i‖ < R + 1  ⊢ ↑φ y = 0
        by_contra n; /-> n : ¬↑φ y = 0  ⊢ False -/ linarith [(h y n).1]
      --> z : ↑φ =ᶠ[𝓝 x] fun x => 0
      have d : ∀ {f : X → ℝ} v, (f =ᶠ[𝓝 x] fun _ => 0) → D v f =ᶠ[𝓝 x] fun _ => 0 := fun v z => (z.fderiv (𝕜 := ℝ)).mono fun y h => by simp [D,h]
      --> d : ∀ {f : X → ℝ} (v : X), (f =ᶠ[𝓝 x] fun x => 0) → D v f =ᶠ[𝓝 x] fun x => 0
      simp [Hm, z.eq_of_nhds, fun v => (d v (d v z)).eq_of_nhds]
    simp only [(rDe _).ip (rio _), ac_ap, this]; /-> ⊢ sg ↑σ * ∫ (x : X), 0 = 0 -/ simp
  simp only [PP_ap, map_smul, map_sum, inner_sum, real_inner_smul_right, this] at p
  --> p : 0 ≤ (↑(Fintype.card ↥GG))⁻¹ * ∑ x, if ↑x i = i then q φ φ else 0
  by_contra! n
  --> n : q φ φ < 0  ⊢ False
  refine absurd p (not_le.2 (mul_neg_of_pos_of_neg (by have := Fintype.card_pos (α := GG); positivity) (Finset.sum_neg' (fun σ _ => by split_ifs <;> linarith) ⟨1, by simp, by simpa⟩)))
lemma hvz0 (i) (s : Sm f) (c : CS f) (a : ∀ σ : GG, σ.1 i = i → ∀ x, f (pm σ x) = sg σ*f x) : 0 ≤ ∫ x, er i f x := by
  obtain ⟨R,R0,hR⟩ := (HasCompactSupport.isCompact c).isBounded.subset_closedBall_lt 0 0
  --> R : ℝ;  R0 : 0 < R;  hR : tsupport f ⊆ Metric.closedBall 0 R
  obtain ⟨z,hz⟩ := exists_norm_eq Space (c := 2*R+1) (by positivity)
  --> z : Space;  hz : ‖z‖ = 2 * R + 1
  suffices h : ∀ t : ℝ, t ∈ Set.Ioo 0 1 → 0 ≤ (∫ x, er i f x) + t*∫ x, (ki i f x+6*f x^2) from
    ge_of_tendsto (x := 𝓝[>] 0) ((Continuous.tendsto' (by fun_prop) 0 _ (by simp)).mono_left nhdsWithin_le_nhds) (eventually_of_mem (Ioo_mem_nhdsGT one_pos) h)
  --> ⊢ ∀ t ∈ Set.Ioo 0 1, 0 ≤ (∫ (x : X), er i f x) + t * ∫ (x : X), ki i f x + 6 * f x ^ 2
  rintro t ⟨t0,t1⟩
  --> t : ℝ;  t0 : 0 < t;  t1 : t < 1
  let A : X ≃L[ℝ] X := (LinearEquiv.piCongrRight fun j => LinearEquiv.smulOfNeZero ℝ Space (if j = i then t else 1) (by split_ifs <;> positivity)).toContinuousLinearEquiv
  have hA : ∀ x j, A x j = (if j = i then t else 1)•x j := fun _ _ => rfl
  clear_value A
  let L : X ≃ₜ X := A.toHomeomorph.trans (Homeomorph.subRight (Pi.single i z))
  have hL : ∀ x, L x = Function.update x i (t•x i-z) := fun x => by
    --> x : X  ⊢ L x = Function.update x i (t • x i - z)
    funext j; /-> j : Fin 6  ⊢ L x j = Function.update x i (t • x i - z) j -/ by_cases h : j = i <;> simp [L,hA,h]
  let φ : TS := ⟨fun x => f (L x), sm_comp s (A.contDiff.sub contDiff_const), HasCompactSupport.comp_homeomorph c L⟩
  have sp : ∀ x, f (L x) ≠ 0 → R+t⁻¹ ≤ ‖x i‖ ∧ ∀ j ≠ i, ‖x j‖ ≤ R := fun x h => by
    --> x : X;  h : f (L x) ≠ 0  ⊢ R + t⁻¹ ≤ ‖x i‖ ∧ ∀ (j : Fin 6), j ≠ i → ‖x j‖ ≤ R
    have := fun j => (norm_le_pi_norm (L x) j).trans (mem_closedBall_zero_iff.1 (hR (subset_tsupport _ h)))
    --> this : ∀ (j : Fin 6), ‖L x j‖ ≤ R
    refine ⟨?_, fun j h => by simpa [hL,h] using this j⟩
    --> ⊢ R + t⁻¹ ≤ ‖x i‖
    have a := this i; simp only [hL, Function.update_self] at a
    --> a : ‖t • x i - z‖ ≤ R
    have k := norm_sub_norm_le z (t•x i); rw [norm_sub_rev, norm_smul_of_nonneg t0.le] at k
    --> k : ‖z‖ - t * ‖x i‖ ≤ ‖t • x i - z‖
    apply le_of_mul_le_mul_left _ t0; /-> ⊢ t * (R + t⁻¹) ≤ t * ‖x i‖ -/ nlinarith [mul_inv_cancel₀ t0.ne']
  have p := sep φ i R (fun x h => ⟨by linarith [(sp x h).1, (one_le_inv₀ t0).2 t1.le], (sp x h).2⟩) fun σ h x => by
    --> σ : ↥GG;  h : ↑σ i = i;  x : X  ⊢ ↑φ ((pm ↑σ) x) = sg ↑σ * ↑φ x
    refine Eq.trans (congrArg f ?_) (a σ h (L x))
    --> ⊢ L ((pm ↑σ) x) = (pm ↑σ) (L x)
    funext j; have : σ.1 j = i ↔ j = i := by rw [← σ.1.injective.eq_iff (a := j), h]
    --> j : Fin 6  ⊢ L ((pm ↑σ) x) j = (pm ↑σ) (L x) j
    simp [hL, Function.update_apply, this, h]
  --> p : 0 ≤ q φ φ
  obtain ⟨k,k0,hk⟩ : ∃ k, 0 < k ∧ ∀ g c, HI g c → HI (fun x => g (L x)) (k*c) := by
    have d := A.toLinearEquiv.isUnit_det'.ne_zero
    --> d : LinearMap.det ↑↑A ≠ 0
    have m : Measure.map A volume = _ := Measure.map_linearMap_addHaar_eq_smul_addHaar volume d
    --> m : Measure.map (⇑A) volume = ENNReal.ofReal |(LinearMap.det ↑↑A)⁻¹| • volume
    have e : MeasurableEmbedding A := A.toHomeomorph.measurableEmbedding
    refine ⟨_, abs_pos.2 (inv_ne_zero d), fun g c h => ⟨?_,?_⟩⟩
    --> g : X → ℝ;  c : ℝ;  h : HI g c  ⊢ Integrable (fun x => g (L x)) volume
    · refine (e.integrable_map_iff (g := fun x => g (x-Pi.single i z))).1 ?_
      --> ⊢ Integrable (fun x => g (x - Pi.single i z)) (Measure.map (⇑A) volume)
      rw [m]; /-> ⊢ Integrable (fun x => g (x - Pi.single i z)) (ENNReal.ofReal |(LinearMap.det ↑↑A)⁻¹| • volume) -/ exact (h.1.comp_sub_right _).smul_measure (by simp)
    --> g : X → ℝ;  c : ℝ;  h : HI g c  ⊢ ∫ (x : X), (fun x => g (L x)) x = |(LinearMap.det ↑↑A)⁻¹| * c
    · refine (e.integral_map fun x => g (x-Pi.single i z)).symm.trans ?_
      --> ⊢ ∫ (y : X), g (y - Pi.single i z) ∂Measure.map (⇑A) volume = |(LinearMap.det ↑↑A)⁻¹| * c
      rw [m, integral_smul_measure, integral_sub_right_eq_self, h.2, ENNReal.toReal_ofReal (abs_nonneg _)]; /-> ⊢ |(LinearMap.det ↑↑A)⁻¹| • c = |(LinearMap.det ↑↑A)⁻¹| * c -/ rfl
  refine nonneg_of_mul_nonneg_right (p.trans ((hq φ φ).le (hk _ _ ((hi (er i f) (by simpa using er_int i s c (continuous_const (y := 1)))).add ((hi (fun x => ki i f x+6*f x^2) (by unfold ki; ig)).mul t))) fun x => ?_)) k0
  --> x : X
  --> ⊢ gr (↑φ) (↑φ) x / 2 + W0 x * ↑φ x * ↑φ x ≤ er i f (L x) + t * (ki i f (L x) + 6 * f (L x) ^ 2)
  have d : ∀ j, ki j φ.1 x = (if j = i then t else 1)^2*ki j f (L x) := fun j => by
    --> j : Fin 6  ⊢ ki j (↑φ) x = (if j = i then t else 1) ^ 2 * ki j f (L x)
    simp only [ki, Finset.mul_sum, ← mul_pow, ← D_smul]; congr 1; ext k; congr 1
    --> k0 : 0 < k✝;  hk : ∀ (g : X → ℝ) (c : ℝ), HI g c → HI (fun x => g (L x)) (k✝ * c);  k : Fin 3
    --> ⊢ D (e j k) (↑φ) x = D ((if j = i then t else 1) • e j k) f (L x)
    refine (congrFun (D_aff A.toContinuousLinearMap (Pi.single i z) _ s.df) x).trans (congrArg (D · f (L x)) ?_)
    --> ⊢ ↑A (e j k) = (if j = i then t else 1) • e j k
    funext l; simp only [ContinuousLinearEquiv.coe_coe, hA, Pi.smul_apply]; /-> l : Fin 6  ⊢ (if l = i then t else 1) • e j k l = (if j = i then t else 1) • e j k l -/ by_cases h : l = j <;> simp [e_ap,h]
  have d2 : ∀ j, od i j*ki j φ.1 x = od i j*ki j f (L x) := fun j => by rw [d]; /-> j : Fin 6  ⊢ od i j * ((if j = i then t else 1) ^ 2 * ki j f (L x)) = od i j * ki j f (L x) -/ split_ifs with h <;> simp [od,h]
  have w : W0 (L x)-Vi i (L x) = W0 x-Vi i x := by rw [hL,Wr_eq]
  have v : Vi i x*f (L x)^2 ≤ 6*t*f (L x)^2 := by
    by_cases h : f (L x) = 0
    --> h : f (L x) = 0
    · simp [h]
    --> h : ¬f (L x) = 0
    gcongr
    --> ⊢ Vi i x ≤ 6 * t
    have a : ∑ j, od i j*‖x i-x j‖⁻¹ ≤ ∑ j : Fin 6, t := Finset.sum_le_sum fun j _ => by
      --> j : Fin 6;  x✝ : j ∈ Finset.univ  ⊢ od i j * ‖x i - x j‖⁻¹ ≤ t
      unfold od; split_ifs with n; /-> n : i = j  ⊢ 0 * ‖x i - x j‖⁻¹ ≤ t -/ linarith
      --> n : ¬i = j  ⊢ 1 * ‖x i - x j‖⁻¹ ≤ t
      rw [one_mul]; /-> ⊢ ‖x i - x j‖⁻¹ ≤ t -/ exact inv_le_of_inv_le₀ t0 (by linarith [(sp x h).1, (sp x h).2 j (Ne.symm n), norm_sub_norm_le (x i) (x j)])
    have : 0 ≤ ∑ A, ZZ A*‖x i-RR A‖⁻¹ := Finset.sum_nonneg fun A _ => mul_nonneg (Z0 A) (by positivity)
    simp at a; unfold Vi; /-> a : ∑ j, od i j * ‖x i - x j‖⁻¹ ≤ 6 * t  ⊢ ∑ j, od i j * ‖x i - x j‖⁻¹ - ∑ A, ZZ A * ‖x i - RR A‖⁻¹ ≤ 6 * t -/ linarith
  simp only [gr_ki i, d2, er, w]; rw [d, if_pos rfl]
  --> ⊢ (∑ x_1, od i x_1 * ki x_1 f (L x) + t ^ 2 * ki i f (L x)) / 2 + W0 x * ↑φ x * ↑φ x ≤ (∑ x_1, od i x_1 * ki x_1 f (L x)) / 2 + (W0 x - Vi i x) * f (L x) ^ 2 + …
  have : 0 ≤ t*ki i f (L x) := by unfold ki; /-> ⊢ 0 ≤ t * ∑ k, D (e i k) f (L x) ^ 2 -/ positivity
  simp only [φ]; /-> ⊢ … + W0 x * f (L x) * f (L x) ≤ … -/ nlinarith
lemma hvz (i) {ψ} (p : Pa ψ) {χ : Space → ℝ} (h : Continuous χ) (h0 : ∀ d, 0 ≤ χ d) {M} (h1 : ∀ d, χ d ≤ M) : 0 ≤ ∫ x, χ (x i)*er i ψ.1 x := by
  have a := p.as
  --> a : As ↑ψ
  obtain ⟨f,s,c⟩ := ψ; dsimp only at a ⊢
  --> f : X → ℝ;  s : Sm f;  c : CS f;  p : Pa ⟨f, ⋯⟩;  a : As f  ⊢ 0 ≤ ∫ (x : X), χ (x i) * er i f x
  choose θ t l _ using fun m => h.sqrt.exists_contDiff_approx ⊤ (continuous_const (y := ep m)) fun _ => ep0 m
  --> θ : ℕ → Space → ℝ;  t : ∀ (m : ℕ), ContDiff ℝ ∞ (θ m)
  --> l : ∀ (m : ℕ) (x : Space), dist (θ m x) √(χ x) < ep m
  --> a✝ : ∀ (m : ℕ), Function.support (θ m) ⊆ Function.support fun x => √(χ x)
  have t : ∀ m, Sm (θ m) := t
  have I := er_int i s c (continuous_const (y := (√M+1)^2))
  --> I : Integrable (fun x => (√M + 1) ^ 2 * er i f x) volume
  have := dom (F := fun m x => θ m (x i)^2*er i f x) (f := fun x => χ (x i)*er i f x) (fun m => (er_int i s c (((t m).ct.comp (continuous_apply i)).pow 2)).1) I.abs (.of_forall fun x => ⟨fun m => by
    --> x : X;  m : ℕ  ⊢ |θ m (x i) ^ 2 * er i f x| ≤ |(√M + 1) ^ 2 * er i f x|
    have := abs_le.1 (l m (x i)).le
    --> this : -ep m ≤ θ m (x i) - √(χ (x i)) ∧ θ m (x i) - √(χ (x i)) ≤ ep m
    simp only [abs_mul, abs_pow]; gcongr ?_^2*_
    --> ⊢ |θ m (x i)| ≤ |√M + 1|
    apply abs_le_abs <;> linarith [ep1 m, Real.sqrt_le_sqrt (h1 (x i)), Real.sqrt_nonneg (χ (x i))], by
    --> x : X  ⊢ Tendsto (fun x_1 => θ x_1 (x i) ^ 2 * er i f x) atTop (𝓝 (χ (x i) * er i f x))
    rw [← Real.sq_sqrt (h0 (x i))]
    --> ⊢ Tendsto (fun x_1 => θ x_1 (x i) ^ 2 * er i f x) atTop (𝓝 (√(χ (x i)) ^ 2 * er i f x))
    exact ((tendsto_iff_dist_tendsto_zero.2 (squeeze_zero (fun _ => dist_nonneg) (fun m => (l m (x i)).le) (tendsto_atTop_add_const_right _ _ tendsto_natCast_atTop_atTop).inv_tendsto_atTop)).pow 2).mul_const _⟩)
  --> this : Cv (fun m x => θ m (x i) ^ 2 * er i f x) fun x => χ (x i) * er i f x
  refine ge_of_tendsto' this.2.2 fun m => ?_
  --> m : ℕ  ⊢ 0 ≤ ∫ (x : X), (fun m x => θ m (x i) ^ 2 * er i f x) m x
  have t := t m; dsimp only; generalize θ m = w at t
  --> w : Space → ℝ;  t : Sm w  ⊢ 0 ≤ ∫ (x : X), w (x i) ^ 2 * er i f x
  refine (hvz0 (f := fun x => w (x i)*f x) i (by fun_prop) (by cs) fun σ h x => by simp only [pm_ap,h,a σ]; ring).trans_eq ?_
  --> ⊢ ∫ (x : X), er i (fun x => w (x i) * f x) x = ∫ (x : X), w (x i) ^ 2 * er i f x
  congr 1; ext x
  --> x : X  ⊢ er i (fun x => w (x i) * f x) x = w (x i) ^ 2 * er i f x
  have : ∀ j, od i j*ki j (fun x => w (x i)*f x) x = w (x i)^2*(od i j*ki j f x) := fun j => by
    --> j : Fin 6  ⊢ od i j * ki j (fun x => w (x i) * f x) x = w (x i) ^ 2 * (od i j * ki j f x)
    unfold od; split_ifs with h; /-> h : i = j  ⊢ 0 * ki j (fun x => w (x i) * f x) x = w (x i) ^ 2 * (0 * ki j f x) -/ simp
    --> h : ¬i = j  ⊢ 1 * ki j (fun x => w (x i) * f x) x = w (x i) ^ 2 * (1 * ki j f x)
    dd [ki, Dx w]; /-> ⊢ ∑ x_1, (D (e j x_1 i) w (x i) * f x + w (x i) * D (e j x_1) f x) ^ 2 = w (x i) ^ 2 * ∑ k, D (e j k) f x ^ 2 -/ simp [e_ap,h,D_zero,mul_pow,Finset.mul_sum]
  simp only [er,this,← Finset.mul_sum]; /-> ⊢ (w (x i) ^ 2 * ∑ i_1, od i i_1 * ki i_1 f x) / 2 + (W0 x - Vi i x) * (w (x i) * f x) ^ 2 = w (x i) ^ 2 * ((∑ i_1, od i i_1 * ki i_1 f x) / 2 + (W0 x - Vi i x) * f x ^ 2) -/ ring
end
section

section
variable {f g W : X → ℝ}
lemma Nl.ext (h : Nl f) (l : ∀ x, g x = f x := by intro x; ring) : Nl g := h.cg l
def UU (v : X) (a f : X → ℝ) (x : X) := a x*D v f x + D v a x/2*f x
lemma hyp1 (v) {a : X → ℝ} (ha : ContDiff ℝ 2 a) (w : Sm W) (s : Sm f) (t : Sm g) (c : CS f) : Nl fun x =>
    (gr a g x*D v f x/2+gr a f x*D v g x/2+gr (D v a) f x*g x/4+gr (D v a) g x*f x/4 - a x*D v W x*f x*g x) - (Hm W f x*UU v a g x+Hm W g x*UU v a f x) := by
  have a1 : ContDiff ℝ 1 a := ha.of_le (by simp)
  have a2 := a1.differentiable (by simp)
  --> a2 : Differentiable ℝ a
  have a3 := c1D ha v
  --> a3 : ContDiff ℝ 1 (D v a)
  obtain ⟨p,hp⟩ : ∃ p, D v a = p := ⟨_,rfl⟩
  simp only [UU]; rw [hp] at a3 ⊢
  --> a3 : ContDiff ℝ 1 p
  --> ⊢ Nl fun x => … + gr p f x * g x / 4 + gr p g x * f x / 4 - a x * D v W x * f x * g x - (Hm W f x * (a x * D v g x + p x / 2 * g x) + Hm W g x * (a x * D v f x + p x / 2 * f x))
  have a4 := a3.differentiable (by simp)
  --> a4 : Differentiable ℝ p
  have k : ∀ l, Nl fun x => D l a x*D l g x*(D v f x/2)+D l a x*D l f x*(D v g x/2)+D l p x*D l f x*(g x/4)+D l p x*D l g x*(f x/4) + D l (D l f) x*((a x*D v g x+p x/2*g x)/2)+D l (D l g) x*((a x*D v f x+p x/2*f x)/2) := fun l =>
    (((nD l fun x => D l f x*(a x*D v g x+p x/2*g x)+D l g x*(a x*D v f x+p x/2*f x)).mul (1/2)).add ((nD v fun x => a x*D l f x*D l g x).mul (-1/2))).cg fun x => by
      --> l x : X
      --> ⊢ D l a x * D l g x * (D v f x / 2) + D l a x * D l f x * (D v g x / 2) + D l p x * D l f x * (g x / 4) + D l p x * D l g x * (f x / 4) + D l (D l f) x * ((a x * D v g x + p x / 2 * g x) / 2) + D l (D l g) x * ((a x * D v f x + p x / 2 * f x) / 2) = 1 / 2 * D l (fun x => D l f x * (a x * D v g x + p x / 2 * g x) + D l g x * (a x * D v f x + p x / 2 * f x)) x + -1 / 2 * D v (fun x => a x * D l f x * D l g x) x
      dd [hp, D_comm s v l, D_comm t v l]; /-> ⊢ … = 1 / 2 * (D l (D l f) x * (a x * D v g x + p x / 2 * g x) + D l f x * (D l a x * D v g x + a x * D l (D v g) x + (D l p x / 2 * g x + p x / 2 * D l g x)) + (D l (D l g) x * (a x * D v f x + p x / 2 * f x) + D l g x * (D l a x * D v f x + a x * D l (D v f) x + (D l p x / 2 * f x + p x / 2 * D l f x)))) + -1 / 2 * ((p x * D l f x + a x * D l (D v f) x) * D l g x + a x * D l f x * D l (D v g) x) -/ ring
  refine ((Nl.sum fun i => Nl.sum fun j => k (e i j)).add ((nD v fun x => a x*W x*f x*g x).mul (-1))).cg fun x => ?_
  --> x : X
  --> ⊢ … = ∑ i, ∑ i_1, (D (e i i_1) a x * D (e i i_1) g x * (D v f x / 2) + D (e i i_1) a x * D (e i i_1) f x * (D v g x / 2) + D (e i i_1) p x * D (e i i_1) f x * (g x / 4) + D (e i i_1) p x * D (e i i_1) g x * (f x / 4) + D (e i i_1) (D (e i i_1) f) x * ((a x * D v g x + p x / 2 * g x) / 2) + D (e i i_1) (D (e i i_1) g) x * ((a x * D v f x + p x / 2 * f x) / 2)) + -1 * D v (fun x => a x * W x * f x * g x) x
  dd [hp, gr, Hm, Finset.sum_add_distrib, ← Finset.sum_mul]; ring
lemma Ch.grl (C : Ch) (p) (h : Differentiable ℝ p) (f x) : gr (fun x => p (C.l x)) f x = ∑ m, D (b m) p (C.l x)*D (C.v m) f x := by
  simp only [gr, C.Dl p h, ← C.ad f, D_exp (C.L _), Finset.sum_mul, Finset.mul_sum]
  --> ⊢ ∑ x_1, ∑ x_2, ∑ i, co i (C.L (e x_1 x_2)) * D (b i) p (C.l x) * D (e x_1 x_2) f x = ∑ x_1, ∑ x_2, ∑ i, D (b x_1) p (C.l x) * (co x_1 (C.L (e x_2 i)) * D (e x_2 i) f x)
  simp only [Fin.sum_univ_three, Fin.sum_univ_six]; ring
def dv (Y : Space → Space) (d : Space) := ∑ k, D (b k) (fun d => co k (Y d)) d
def Ch.p (C : Ch) (f : X → ℝ) (x : X) : Space := !₂[D (C.v 0) f x,D (C.v 1) f x,D (C.v 2) f x]
@[simp] lemma Ch.cop (C : Ch) (f x k) : co k (C.p f x) = D (C.v k) f x := by fin_cases k <;> rfl
def Jc (Y : Space → Space) (d v : Space) := ∑ k, co k v*D v (fun d => co k (Y d)) d
lemma Ch.hyp (C : Ch) {Y} (h : ContDiff ℝ 2 Y) (w : Sm W) (s : Sm f) (c : CS f) : Nl fun x =>
    (Jc Y (C.l x) (C.p f x)+C.n/2*D (C.p f x) (dv Y) (C.l x)*f x - dot (Y (C.l x)) (C.p W x)*f x^2) - Hm W f x*(2*∑ k, co k (Y (C.l x))*D (C.v k) f x+C.n*(dv Y (C.l x)*f x)) := by
  have y : ∀ k, ContDiff ℝ 2 fun d => co k (Y d) := fun k => (sm_co k).c2.comp h
  have y1 := fun k => (y k).differentiable (by simp)
  --> y1 : ∀ (k : Fin 3), Differentiable ℝ fun d => co k (Y d)
  have y2 := fun k => (c1D (y k) (b k)).differentiable (by simp)
  --> y2 : ∀ (k : Fin 3), Differentiable ℝ (D (b k) fun d => co k (Y d))
  refine (Nl.sum fun k => hyp1 (a := fun x => co k (Y (C.l x))) (C.v k) ((y k).comp (sm_l C).c2) w s s c).cg fun x => ?_
  --> x : X
  --> ⊢ … = ∑ i, (gr (fun x => co i (Y (C.l x))) f x * D (C.v i) f x / 2 + gr (fun x => co i (Y (C.l x))) f x * D (C.v i) f x / 2 + gr (D (C.v i) fun x => co i (Y (C.l x))) f x * f x / 4 + gr (D (C.v i) fun x => co i (Y (C.l x))) f x * f x / 4 - co i (Y (C.l x)) * D (C.v i) W x * f x * f x - (Hm W f x * UU (C.v i) (fun x => co i (Y (C.l x))) f x + Hm W f x * UU (C.v i) (fun x => co i (Y (C.l x))) f x))
  unfold dv
  --> ⊢ Jc Y (C.l x) (C.p f x) + C.n / 2 * D (C.p f x) (fun d => ∑ k, D (b k) (fun d => co k (Y d)) d) (C.l x) * f x - dot (Y (C.l x)) (C.p W x) * f x ^ 2 - Hm W f x * (… + C.n * ((∑ k, D (b k) (fun d => co k (Y d)) (C.l x)) * f x)) = …
  simp only [UU, Jc, fun k => C.Dv _ (y1 k), fun k => C.grl _ (y1 k), fun k => C.grl _ ((y2 k).const_mul C.n), D_mul (differentiable_const _) (y2 _), D_const, D_sum _ y2, D_exp (C.p f x), C.cop, dot]
  simp only [Fin.sum_univ_three]; ring
abbrev Fam := ℕ → ℕ → X → ℝ
variable {F G : Fam}
def Ng (F : Fam) := ∃ G : Fam, (∀ n m, Integrable (G n m) ∧ F n m ≤ᵐ[volume] G n m) ∧ ∀ δ > 0, ∀ᶠ n in atTop, ∀ᶠ m in atTop, ∫ x, G n m x ≤ δ
lemma Ng.ae (h : Ng F) (l : ∀ n m, ∀ᵐ x, G n m x ≤ F n m x) : Ng G := by
  obtain ⟨H,a,c⟩ := h; /-> H : Fam;  a : ∀ (n m : ℕ), Integrable (H n m) volume ∧ F n m ≤ᵐ[volume] H n m;  c : ∀ δ > 0, ∀ᶠ (n : ℕ) (m : ℕ) in atTop, ∫ (x : X), H n m x ≤ δ -/ exact ⟨H, fun n m => ⟨(a n m).1, EventuallyLE.trans (l n m) (a n m).2⟩, c⟩
lemma Ng.le (h : Ng F) (l : ∀ n m x, G n m x ≤ F n m x) : Ng G := h.ae fun n m => .of_forall (l n m)
lemma ngI {c : ℕ → ℕ → ℝ} (h : ∀ n m, HI (F n m) (c n m)) (l : ∀ δ > 0, ∀ᶠ n in atTop, ∀ᶠ m in atTop, c n m ≤ δ) : Ng F :=
  ⟨F, fun n m => ⟨(h n m).1, .rfl⟩, by simpa only [(h _ _).2]⟩
lemma ngN (h : ∀ n m, Nl (F n m)) : Ng F := ngI h fun δ d => .of_forall fun _ => .of_forall fun _ => d.le
lemma ng0 : Ng fun _ _ _ => 0 := ngN fun _ _ => by simp [Nl,HI]
lemma Ng.add (h : Ng F) (k : Ng G) : Ng fun n m x => F n m x+G n m x := by
  obtain ⟨H,a,c⟩ := h; obtain ⟨K,a',c'⟩ := k
  --> H : Fam;  a : ∀ (n m : ℕ), Integrable (H n m) volume ∧ F n m ≤ᵐ[volume] H n m
  --> c : ∀ δ > 0, ∀ᶠ (n : ℕ) (m : ℕ) in atTop, ∫ (x : X), H n m x ≤ δ;  K : Fam
  --> a' : ∀ (n m : ℕ), Integrable (K n m) volume ∧ G n m ≤ᵐ[volume] K n m
  --> c' : ∀ δ > 0, ∀ᶠ (n : ℕ) (m : ℕ) in atTop, ∫ (x : X), K n m x ≤ δ
  refine (ngI (fun n m => (hi _ (a n m).1).add (hi _ (a' n m).1)) fun δ d => ?_).ae fun n m => (a n m).2.add_le_add (a' n m).2
  --> δ : ℝ;  d : δ > 0  ⊢ ∀ᶠ (n : ℕ) (m : ℕ) in atTop, (∫ (x : X), H n m x) + ∫ (x : X), K n m x ≤ δ
  filter_upwards [c _ (half_pos d), c' _ (half_pos d)] with n h k; filter_upwards [h,k] with m h k; /-> n : ℕ;  h✝ : ∀ᶠ (m : ℕ) in atTop, ∫ (x : X), H n m x ≤ δ / 2;  k✝ : ∀ᶠ (m : ℕ) in atTop, ∫ (x : X), K n m x ≤ δ / 2;  m : ℕ;  h : ∫ (x : X), H n m x ≤ δ / 2;  k : ∫ (x : X), K n m x ≤ δ / 2 -/ linarith
lemma Ng.mul (h : Ng F) (z : ℝ) (z0 : 0 ≤ z := by positivity) : Ng fun n m x => z*F n m x := by
  rcases z0.eq_or_lt with rfl|z1; /-> z0 : 0 ≤ 0  ⊢ Ng fun n m x => 0 * F n m x -/ simpa using ng0
  --> z1 : 0 < z
  obtain ⟨H,a,c⟩ := h
  --> H : Fam;  a : ∀ (n m : ℕ), Integrable (H n m) volume ∧ F n m ≤ᵐ[volume] H n m
  --> c : ∀ δ > 0, ∀ᶠ (n : ℕ) (m : ℕ) in atTop, ∫ (x : X), H n m x ≤ δ
  exact (ngI (fun n m => (hi _ (a n m).1).mul z) fun δ d => by simpa only [le_div_iff₀' z1] using c _ (div_pos d z1)).ae fun n m => (a n m).2.mono fun x h => mul_le_mul_of_nonneg_left h z0
lemma Ng.sum {k} {F : Fin k → Fam} (h : ∀ i, Ng (F i)) : Ng fun n m x => ∑ i, F i n m x := by
  induction (Finset.univ : Finset (Fin k)) using Finset.cons_induction with
  --> ⊢ Ng fun n m x => ∑ i ∈ ∅, F i n m x
  | empty => exact ng0
  --> F : Fin k✝ → Fam;  h : ∀ (i : Fin k✝), Ng (F i);  i : Fin k✝;  s : Finset (Fin k✝);  h✝ : i ∉ s
  --> k : Ng fun n m x => ∑ i ∈ s, F i n m x  ⊢ Ng fun n m x => ∑ i ∈ Finset.cons i s h✝, F i n m x
  | cons i s _ k => simpa only [Finset.sum_cons] using (h i).add k
lemma ngC {f : ℕ → X → ℝ} (h : ∀ n, Cv (F n) (f n)) : Ng fun n m x => F n m x-f n x :=
  (ngI (fun n m => (hi _ ((h n).1 m)).add ((hi _ (h n).2.1).mul (-1))) fun δ d => .of_forall fun n => ((h n).2.2.eventually_le_const (lt_add_of_pos_right _ d)).mono fun m h => by linarith).le fun _ _ _ => by linarith
lemma Ng.out {c : ℕ → ℝ} (h : Ng F) (k : ∀ n m, HI (F n m) (c n)) {δ} (d : 0 < δ) : ∀ᶠ n in atTop, c n ≤ δ := by
  obtain ⟨G,a,l⟩ := h
  --> G : Fam;  a : ∀ (n m : ℕ), Integrable (G n m) volume ∧ F n m ≤ᵐ[volume] G n m
  --> l : ∀ δ > 0, ∀ᶠ (n : ℕ) (m : ℕ) in atTop, ∫ (x : X), G n m x ≤ δ
  filter_upwards [l δ d] with n h; obtain ⟨m,h⟩ := h.exists
  --> n : ℕ;  h✝ : ∀ᶠ (m : ℕ) in atTop, ∫ (x : X), G n m x ≤ δ;  m : ℕ;  h : ∫ (x : X), G n m x ≤ δ
  rw [← (k n m).2]; /-> ⊢ ∫ (x : X), F n m x ≤ δ -/ exact (integral_mono_ae (k n m).1 (a n m).1 (a n m).2).trans h
def Bd (F : Fam) := ∃ M, ∀ n m, MemLp (F n m) 2 ∧ N2 (F n m) ≤ M
lemma Bd.add (h : Bd F) (k : Bd G) : Bd fun n m x => F n m x+G n m x := by
  obtain ⟨M,h⟩ := h; obtain ⟨N,k⟩ := k
  --> M : ℝ;  h : ∀ (n m : ℕ), MemLp (F n m) 2 volume ∧ N2 (F n m) ≤ M;  N : ℝ
  --> k : ∀ (n m : ℕ), MemLp (G n m) 2 volume ∧ N2 (G n m) ≤ N
  exact ⟨2*M+2*N, fun n m => ⟨(h n m).1.add (k n m).1, by linarith [N2add (h n m).1 (k n m).1, (h n m).2, (k n m).2]⟩⟩
lemma Bd.mono (h : Bd F) (z : ℝ) (c : ∀ n m, AEStronglyMeasurable (G n m) volume) (l : ∀ n m x, |G n m x| ≤ z*|F n m x|) : Bd G := by
  obtain ⟨M,h⟩ := h
  --> M : ℝ;  h : ∀ (n m : ℕ), MemLp (F n m) 2 volume ∧ N2 (F n m) ≤ M
  refine ⟨z^2*M, fun n m => ?_⟩
  --> n m : ℕ  ⊢ MemLp (G n m) 2 volume ∧ N2 (G n m) ≤ z ^ 2 * M
  have k := (h n m).1.of_le_mul (c n m) (.of_forall (l n m))
  --> k : MemLp (G n m) 2 volume
  exact ⟨k, ((hN k).le ((hN (h n m).1).mul (z^2)) fun x => by simpa [mul_pow] using pow_le_pow_left₀ (abs_nonneg _) (l n m x) 2).trans (by grw [(h n m).2])⟩
lemma Bd.mul (h : Bd F) {a : ℕ → X → ℝ} (c : ∀ m, Continuous (a m)) {z} (l : ∀ m x, |a m x| ≤ z) : Bd fun n m x => a m x*F n m x :=
  h.mono z (fun n m => (c m).aestronglyMeasurable.mul (h.choose_spec n m).1.1) fun n m x => by rw [abs_mul]; /-> ⊢ |a m x| * |F n m x| ≤ z * |F n m x| -/ grw [l]
lemma Bd.c {z : ℝ} (h : Bd F) : Bd fun n m x => z*F n m x := h.mul (fun _ => continuous_const) fun _ _ => le_rfl
lemma Bd.sum {k} {F : Fin k → Fam} (h : ∀ i, Bd (F i)) : Bd fun n m x => ∑ i, F i n m x := by
  induction (Finset.univ : Finset (Fin k)) using Finset.cons_induction with
  --> ⊢ Bd fun n m x => ∑ i ∈ ∅, F i n m x
  | empty => exact ⟨0, by simp [N2]⟩
  --> F : Fin k✝ → Fam;  h : ∀ (i : Fin k✝), Bd (F i);  i : Fin k✝;  s : Finset (Fin k✝);  h✝ : i ∉ s
  --> k : Bd fun n m x => ∑ i ∈ s, F i n m x  ⊢ Bd fun n m x => ∑ i ∈ Finset.cons i s h✝, F i n m x
  | cons i s _ k => simpa only [Finset.sum_cons] using (h i).add k
lemma Bd.ng (h : Bd G) (k : ∀ n m, MemLp (F n m) 2) (l : ∀ δ > 0, ∀ᶠ n in atTop, ∀ᶠ m in atTop, N2 (F n m) ≤ δ) : Ng fun n m x => F n m x*G n m x := by
  obtain ⟨M,h⟩ := h
  --> M : ℝ;  h : ∀ (n m : ℕ), MemLp (G n m) 2 volume ∧ N2 (G n m) ≤ M
  refine ngI (fun n m => hM (k n m) (h n m).1) fun δ d => ?_
  --> δ : ℝ;  d : δ > 0  ⊢ ∀ᶠ (n : ℕ) (m : ℕ) in atTop, ∫ (x : X), F n m x * G n m x ≤ δ
  obtain ⟨t,t0,ht⟩ := exists_pos_mul_lt d M
  --> t : ℝ;  t0 : 0 < t;  ht : M * t < δ
  filter_upwards [l _ (mul_pos t0 d)] with n l; filter_upwards [l] with m l
  --> n : ℕ;  l✝ : ∀ᶠ (m : ℕ) in atTop, N2 (F n m) ≤ t * δ;  m : ℕ;  l : N2 (F n m) ≤ t * δ
  have := ((hM (k n m) (h n m).1).mul (2*t)).le ((hN (k n m)).add ((hN (h n m).1).mul (t^2))) fun x => by linarith [sq_nonneg (F n m x-t*G n m x)]
  --> this : 2 * t * ∫ (x : X), F n m x * G n m x ≤ N2 (F n m) + t ^ 2 * N2 (G n m)
  grw [(h n m).2, l] at this; /-> this : 2 * t * ∫ (x : X), F n m x * G n m x ≤ t * δ + t ^ 2 * M -/ nlinarith
def Wm (m : ℕ) := Wp (u m)
@[fun_prop] lemma sm_W (m) : Sm (Wm m) := by unfold Wm Wp; /-> ⊢ Sm fun x => ∑ i, (∑ j, od i j / 2 * u m (x i - x j) + ∑ A, -ZZ A * u m (x i - RR A)) + (nuclearRepulsion nuclei - E0) -/ fun_prop
lemma Wl2 (s : Sm f) (c : CS f) : (∀ m, MemLp (fun x => (Wm m x-W0 x)*f x) 2) ∧ Tendsto (fun m => N2 fun x => (Wm m x-W0 x)*f x) atTop (𝓝 0) := by
  refine Wind (fun F => (∀ m, MemLp (fun x => (F (u m) x-F (fun d => ‖d‖⁻¹) x)*f x) 2) ∧ Tendsto (fun m => N2 fun x => (F (u m) x-F (fun d => ‖d‖⁻¹) x)*f x) atTop (𝓝 0)) (by simp [N2]) (fun F G h k => ?_) fun z C => ?_
  --> F G : (Space → ℝ) → X → ℝ
  --> h : (∀ (m : ℕ), MemLp (fun x => (F (u m) x - F (fun d => ‖d‖⁻¹) x) * f x) 2 volume) ∧ Tendsto (fun m => N2 fun x => (F (u m) x - F (fun d => ‖d‖⁻¹) x) * f x) atTop (𝓝 0)
  --> k : (∀ (m : ℕ), MemLp (fun x => (G (u m) x - G (fun d => ‖d‖⁻¹) x) * f x) 2 volume) ∧ Tendsto (fun m => N2 fun x => (G (u m) x - G (fun d => ‖d‖⁻¹) x) * f x) atTop (𝓝 0)
  --> ⊢ (∀ (m : ℕ), MemLp (fun x => ((fun p x => F p x + G p x) (u m) x - (fun p x => F p x + G p x) (fun d => ‖d‖⁻¹) x) * f x) 2 volume) ∧ Tendsto (fun m => N2 fun x => ((fun p x => F p x + G p x) (u m) x - (fun p x => F p x + G p x) (fun d => ‖d‖⁻¹) x) * f x) atTop (𝓝 0)
  · simp only [add_sub_add_comm, add_mul]
    --> ⊢ (∀ (m : ℕ), MemLp (fun x => (F (u m) x - F (fun d => ‖d‖⁻¹) x) * f x + (G (u m) x - G (fun d => ‖d‖⁻¹) x) * f x) 2 volume) ∧ Tendsto (fun m => N2 fun x => (F (u m) x - F (fun d => ‖d‖⁻¹) x) * f x + (G (u m) x - G (fun d => ‖d‖⁻¹) x) * f x) atTop (𝓝 0)
    exact ⟨fun m => (h.1 m).add (k.1 m), squeeze_zero (fun _ => N20 _) (fun m => N2add (h.1 m) (k.1 m)) (by simpa using (h.2.const_mul 2).add (k.2.const_mul 2))⟩
  --> z : ℝ;  C : Ch
  --> ⊢ (∀ (m : ℕ), MemLp (fun x => ((fun p x => z * p (C.l x)) (u m) x - (fun p x => z * p (C.l x)) (fun d => ‖d‖⁻¹) x) * f x) 2 volume) ∧ Tendsto (fun m => N2 fun x => ((fun p x => z * p (C.l x)) (u m) x - (fun p x => z * p (C.l x)) (fun d => ‖d‖⁻¹) x) * f x) atTop (𝓝 0)
  simp only [← mul_sub, mul_assoc, N2mul]
  --> ⊢ (∀ (m : ℕ), MemLp (fun x => z * ((u m (C.l x) - ‖C.l x‖⁻¹) * f x)) 2 volume) ∧ Tendsto (fun m => z ^ 2 * N2 fun x => (u m (C.l x) - ‖C.l x‖⁻¹) * f x) atTop (𝓝 0)
  have M : ∀ m, MemLp (fun x => (u m (C.l x)-‖C.l x‖⁻¹)*f x) 2 := fun m => by simp only [sub_mul]; /-> m : ℕ  ⊢ MemLp (fun x => u m (C.l x) * f x - ‖C.l x‖⁻¹ * f x) 2 volume -/ exact MemLp.sub (f := fun x => u m (C.l x)*f x) (by mlp) (C.hb.m s c)
  refine ⟨fun m => (M m).const_mul z, ?_⟩
  --> ⊢ Tendsto (fun m => z ^ 2 * N2 fun x => (u m (C.l x) - ‖C.l x‖⁻¹) * f x) atTop (𝓝 0)
  simpa [N2] using (dom (f := fun _ => 0) (fun m => (M m).integrable_sq.1) (C.hardy3 s c).1 (C.ae.mono fun x h => ⟨fun m => by
    --> x : X;  h : C.l x ≠ 0;  m : ℕ  ⊢ |((u m (C.l x) - ‖C.l x‖⁻¹) * f x) ^ 2| ≤ (‖C.l x‖⁻¹ * f x) ^ 2
    rw [abs_sq,mul_pow,mul_pow]; gcongr ?_*_; nlinarith [u0 m (C.l x), ule m h], by simpa using (((ulim h).sub_const ‖C.l x‖⁻¹).mul_const (f x)).pow 2⟩)).2.2.const_mul (z^2)
end
variable {F G : Fam}
structure Sq where
  t : ℕ → TS
  st : ∀ n, St (t n)
  lim : Tendsto (fun n => ‖De (t n)‖) atTop (𝓝 0)
namespace Sq
variable (P : Sq)
def f (n : ℕ) (x : X) : ℝ := (P.t n).1 x
@[fun_prop] lemma s (n) : Sm (P.f n) := (P.t n).2.1
lemma c (n) : CS (P.f n) := (P.t n).2.2
lemma n1 (n) : N2 (P.f n) = 1 := (P.st n).st.2.2.2
lemma sml {δ} (d : 0 < δ) : ∀ᶠ n in atTop, N2 (Hm W0 (P.f n)) ≤ δ := ((P.lim.pow 2).eventually_le_const (by simpa)).mono fun n h => (rDe _).n.ge.trans h
lemma r0 (h : Bd G) : Ng fun n m x => Hm W0 (P.f n) x*G n m x := h.ng (fun n _ => (rDe _).m) fun δ d => (P.sml d).mono fun n h => .of_forall fun _ => h
lemma r (h : Bd G) : Ng fun n m x => Hm (Wm m) (P.f n) x*G n m x :=
  ((P.r0 h).add (h.ng (fun n => (Wl2 (P.s n) (P.c n)).1) fun δ d => .of_forall fun n => (Wl2 (P.s n) (P.c n)).2.eventually_le_const d)).le fun n m x => by unfold Hm; /-> ⊢ ((-∑ i, ∑ k, D (e i k) (D (e i k) (P.f n)) x) / 2 + Wm m x * P.f n x) * G n m x ≤ ((-∑ i, ∑ k, D (e i k) (D (e i k) (P.f n)) x) / 2 + W0 x * P.f n x) * G n m x + (Wm m x - W0 x) * P.f n x * G n m x -/ linarith
lemma bT : ∃ M, ∀ n, ‖TT (P.t n)‖ ≤ M ∧ KE (P.f n) ≤ 2*M := by
  obtain ⟨M,M0,r⟩ := relb; obtain ⟨B,h⟩ := P.lim.bddAbove_range
  --> M : ℝ;  M0 : 0 ≤ M;  r : ∀ (f : ↥TS), ‖De f - TT f‖ ^ 2 ≤ M * (‖io f‖ ^ 2 + KE ↑f);  B : ℝ
  --> h : B ∈ upperBounds (Set.range fun n => ‖De (P.t n)‖)
  refine ⟨2*B+4*M+2, fun n => ?_⟩
  --> n : ℕ  ⊢ ‖TT (P.t n)‖ ≤ 2 * B + 4 * M + 2 ∧ KE (P.f n) ≤ 2 * (2 * B + 4 * M + 2)
  have h : ‖De (P.t n)‖ ≤ B := h ⟨n,rfl⟩
  have r := r (P.t n); have k := real_inner_le_norm (TT (P.t n)) (io (P.t n))
  --> r : ‖De (P.t n) - TT (P.t n)‖ ^ 2 ≤ M * (‖io (P.t n)‖ ^ 2 + KE ↑(P.t n))
  --> k : ⟪TT (P.t n), io (P.t n)⟫ ≤ ‖TT (P.t n)‖ * ‖io (P.t n)‖
  rw [(P.st n).2] at r k; rw [TK] at k
  --> r : ‖De (P.t n) - TT (P.t n)‖ ^ 2 ≤ M * (1 ^ 2 + KE ↑(P.t n));  k : KE ↑(P.t n) / 2 ≤ ‖TT (P.t n)‖ * 1
  have : ‖De (P.t n)-TT (P.t n)‖ ≤ ‖TT (P.t n)‖/2+2*M+1 := le_of_sq_le_sq (by nlinarith [norm_nonneg (TT (P.t n))]) (by positivity)
  have := norm_le_insert (De (P.t n)) (TT (P.t n))
  --> this : ‖TT (P.t n)‖ ≤ ‖De (P.t n)‖ + ‖De (P.t n) - TT (P.t n)‖
  exact ⟨by linarith, by change KE (P.t n).1 ≤ _; /-> ⊢ KE ↑(P.t n) ≤ 2 * (2 * B + 4 * M + 2) -/ linarith⟩
lemma b0 : Bd fun n _ x => P.f n x := ⟨1, fun n _ => ⟨(rio _).m, (P.n1 n).le⟩⟩
lemma _root_.Z.le2 (a : Fin 6 → Fin 3 → ℝ) (h : ∀ i k, 0 ≤ a i k) (i k) : a i k ≤ ∑ i, ∑ k, a i k :=
  (Finset.single_le_sum (fun k _ => h i k) (Finset.mem_univ k)).trans (Finset.single_le_sum (fun i _ => Finset.sum_nonneg fun k _ => h i k) (Finset.mem_univ i))
lemma b1 (i k) : Bd fun n _ x => D (e i k) (P.f n) x := by
  obtain ⟨M,h⟩ := P.bT
  --> M : ℝ;  h : ∀ (n : ℕ), ‖TT (P.t n)‖ ≤ M ∧ KE (P.f n) ≤ 2 * M
  refine ⟨2*M, fun n _ => ?_⟩
  --> n x✝ : ℕ
  --> ⊢ MemLp ((fun n x x_1 => D (e i k) (P.f n) x_1) n x✝) 2 volume ∧ N2 ((fun n x x_1 => D (e i k) (P.f n) x_1) n x✝) ≤ 2 * M
  have c := P.c n; have m : MemLp (fun x => D (e i k) (P.f n) x) 2 := by mlp
  --> c : CS (P.f n)
  exact ⟨m, ((hN m).le (hK (P.s n) c) fun x => by simp only [gr,← sq]; exact le2 (fun i k => D (e i k) (P.f n) x^2) (fun _ _ => sq_nonneg _) i k).trans (h n).2⟩
lemma b2 (i k j l) : Bd fun n _ x => D (e i k) (D (e j l) (P.f n)) x := by
  obtain ⟨M,h⟩ := P.bT
  --> M : ℝ;  h : ∀ (n : ℕ), ‖TT (P.t n)‖ ≤ M ∧ KE (P.f n) ≤ 2 * M
  refine ⟨4*M^2+0, fun n _ => ?_⟩
  --> n x✝ : ℕ
  --> ⊢ MemLp ((fun n x x_1 => D (e i k) (D (e j l) (P.f n)) x_1) n x✝) 2 volume ∧ N2 ((fun n x x_1 => D (e i k) (D (e j l) (P.f n)) x_1) n x✝) ≤ 4 * M ^ 2 + 0
  have c := P.c n; have s := P.s n
  --> c : CS (P.f n);  s : Sm (P.f n)
  have a : N2 (Hm (fun _ => 0) (P.f n)) ≤ M^2 := (rTT _).n.ge.trans (by grw [(h n).1])
  --> a : N2 (Hm (fun x => 0) (P.f n)) ≤ M ^ 2
  dsimp only; generalize P.f n = f at *
  --> f : X → ℝ;  c : CS f;  s : Sm f;  a : N2 (Hm (fun x => 0) f) ≤ M ^ 2
  --> ⊢ MemLp (fun x => D (e i k) (D (e j l) f) x) 2 volume ∧ (N2 fun x => D (e i k) (D (e j l) f) x) ≤ 4 * M ^ 2 + 0
  have m : MemLp (fun x => D (e i k) (D (e j l) f) x) 2 := by mlp
  have N : ∀ v w, Nl fun x => D v (D w f) x^2-D v (D v f) x*D w (D w f) x := fun v w =>
    ((nD v fun x => D w f x*D v (D w f) x).add ((nD w fun x => D v (D v f) x*D w f x).mul (-1))).cg fun x => by
      --> v w x : X
      --> ⊢ D v (D w f) x ^ 2 - D v (D v f) x * D w (D w f) x = D v (fun x => D w f x * D v (D w f) x) x + -1 * D w (fun x => D v (D v f) x * D w f x) x
      dd [D_comm (f := D v f) (sm_D s) w v, D_comm s w v]; /-> ⊢ … = D v (D w f) x * D v (D w f) x + D w f x * D v (D v (D w f)) x + -1 * (D v (D v (D w f)) x * D w f x + D v (D v f) x * D w (D w f) x) -/ ring
  refine ⟨m, ((hN m).le (((hN ((hbc 0).mH s c)).mul 4).add (Nl.sum fun i => Nl.sum fun k => Nl.sum fun j => Nl.sum fun l => N (e i k) (e j l))) fun x => ?_).trans (by linarith)⟩
  --> x : X
  --> ⊢ D (e i k) (D (e j l) f) x ^ 2 ≤ 4 * Hm (fun x => 0) f x ^ 2 + ∑ i, ∑ i_1, ∑ i_2, ∑ i_3, (D (e i i_1) (D (e i_2 i_3) f) x ^ 2 - D (e i i_1) (D (e i i_1) f) x * D (e i_2 i_3) (D (e i_2 i_3) f) x)
  simp only [Hm, Finset.sum_sub_distrib, ← Finset.mul_sum, ← Finset.sum_mul]
  --> ⊢ D (e i k) (D (e j l) f) x ^ 2 ≤ 4 * ((-∑ i, ∑ k, D (e i k) (D (e i k) f) x) / 2 + 0 * f x) ^ 2 + (∑ x_1, ∑ x_2, ∑ x_3, ∑ x_4, D (e x_1 x_2) (D (e x_3 x_4) f) x ^ 2 - (∑ i, ∑ i_1, D (e i i_1) (D (e i i_1) f) x) * ∑ i, ∑ i_1, D (e i i_1) (D (e i i_1) f) x)
  linarith [le2 (fun j l => D (e i k) (D (e j l) f) x^2) (fun _ _ => sq_nonneg _) j l, le2 (fun i k => ∑ j, ∑ l, D (e i k) (D (e j l) f) x^2) (fun _ _ => by positivity) i k]
lemma bu (C : Ch) : Bd fun n m x => u m (C.l x)*P.f n x := by
  obtain ⟨M,h⟩ := P.bT; obtain ⟨N,N0,k⟩ := C.hb
  --> M : ℝ;  h : ∀ (n : ℕ), ‖TT (P.t n)‖ ≤ M ∧ KE (P.f n) ≤ 2 * M;  N : ℝ;  N0 : 0 ≤ N
  --> k : ∀ (f : X → ℝ), Sm f → CS f → MemLp (fun x => (fun x => ‖C.l x‖⁻¹) x * f x) 2 volume ∧ (N2 fun x => (fun x => ‖C.l x‖⁻¹) x * f x) ≤ N * (N2 f + KE f)
  refine ⟨N*(1+2*M), fun n m => ?_⟩
  --> n m : ℕ
  --> ⊢ MemLp ((fun n m x => u m (C.l x) * P.f n x) n m) 2 volume ∧ N2 ((fun n m x => u m (C.l x) * P.f n x) n m) ≤ N * (1 + 2 * M)
  have c := P.c n; have k := k _ (P.s n) c
  --> c : CS (P.f n)
  --> k : MemLp (fun x => (fun x => ‖C.l x‖⁻¹) x * P.f n x) 2 volume ∧ (N2 fun x => (fun x => ‖C.l x‖⁻¹) x * P.f n x) ≤ N * (N2 (P.f n) + KE (P.f n))
  have a : MemLp (fun x => u m (C.l x)*P.f n x) 2 := by mlp
  refine ⟨a, (integral_mono_ae a.integrable_sq k.1.integrable_sq (C.ae.mono fun x h => ?_)).trans (k.2.trans (by grw [P.n1, (h n).2]))⟩
  --> x : X;  h : C.l x ≠ 0
  --> ⊢ (fun x => (u m (C.l x) * P.f n x) ^ 2) x ≤ (fun x => ((fun x => ‖C.l x‖⁻¹) x * P.f n x) ^ 2) x
  have := u0 m (C.l x); simp only [mul_pow]; /-> this : 0 < u m (C.l x)  ⊢ u m (C.l x) ^ 2 * P.f n x ^ 2 ≤ ‖C.l x‖⁻¹ ^ 2 * P.f n x ^ 2 -/ grw [ule m h]
lemma hyp (C : Ch) (Y : ℕ → Space → Space) (h : ∀ m, ContDiff ℝ 2 (Y m)) {M N} (y : ∀ k m d, |co k (Y m d)| ≤ M) (z : ∀ m d, |dv (Y m) d| ≤ N*(1+u m d)) : Ng fun n m x =>
    Jc (Y m) (C.l x) (C.p (P.f n) x)+C.n/2*D (C.p (P.f n) x) (dv (Y m)) (C.l x)*P.f n x - dot (Y m (C.l x)) (C.p (Wm m) x)*P.f n x^2 := by
  have v : ∀ k, Bd fun n _ x => D (C.v k) (P.f n) x := fun k => by simp only [← C.ad]; /-> k : Fin 3  ⊢ Bd fun n x x_1 => ∑ i, ∑ k_1, co k (C.L (e i k_1)) * D (e i k_1) (P.f n) x_1 -/ exact .sum fun i => .sum fun k => (P.b1 i k).c
  --> v : ∀ (k : Fin 3), Bd fun n x x_1 => D (C.v k) (P.f n) x_1
  have w : Bd fun n m x => dv (Y m) (C.l x)*P.f n x := (P.b0.add (P.bu C)).mono N (fun n m => (((continuous_finset_sum _ fun k _ => (c1D ((sm_co k).c2.comp (h m)) (b k)).continuous).comp (ct_l C)).mul (P.s n).ct).aestronglyMeasurable) fun n m x => by
    --> n m : ℕ;  x : X  ⊢ |dv (Y m) (C.l x) * P.f n x| ≤ N * |P.f n x + u m (C.l x) * P.f n x|
    have := u0 m (C.l x)
    --> this : 0 < u m (C.l x)
    rw [← one_add_mul, abs_mul, abs_mul, abs_of_pos (a := 1+_) (by positivity), ← mul_assoc]; /-> ⊢ |dv (Y m) (C.l x)| * |P.f n x| ≤ N * (1 + u m (C.l x)) * |P.f n x| -/ grw [z]
  exact ((P.r (((Bd.sum fun k => (v k).mul (a := fun m x => co k (Y m (C.l x))) (fun m => (sm_co k).ct.comp ((h m).continuous.comp (ct_l C))) fun m x => y k m _).c (z := 2)).add (w.c (z := C.n)))).add (ngN fun n m => C.hyp (h m) (sm_W m) (P.s n) (P.c n))).le fun n m x => by linarith
lemma loc (i) {χ : Space → ℝ} (h : ContDiff ℝ 1 χ) (h0 : ∀ d, 0 ≤ χ d) {M} (h1 : ∀ d, χ d ≤ M) : Ng fun n m x =>
    χ (x i)*(ki i (P.f n) x/2+Vi i x*P.f n x^2)+D ((c1 i 0).p (P.f n) x) χ (x i)*P.f n x/2 := by
  have d := h.differentiable (by simp)
  --> d : Differentiable ℝ χ
  have c : Continuous fun x : X => χ (x i) := by fun_prop
  refine (((P.r0 (P.b0.mul (fun _ => c) (z := M) fun _ x => by rw [abs_of_nonneg (h0 _)]; exact h1 _)).add (ngN fun n m => green (W := W0) (g := fun x => χ (x i)*P.f n x) (P.s n) (by fun_prop) (P.c n))).add
    (ngI (fun n m => (hi _ (er_int i (P.s n) (P.c n) c)).mul (-1)) fun δ d => .of_forall fun n => .of_forall fun m => by
      --> δ : ℝ;  d : δ > 0;  n m : ℕ  ⊢ -1 * ∫ (x : X), χ (x i) * er i (P.f n) x ≤ δ
      have : 0 ≤ ∫ x, χ (x i)*er i (P.f n) x := hvz i (P.st n).1 h.continuous h0 h1
      linarith)).le fun n m x => ?_
  --> n m : ℕ;  x : X
  --> ⊢ … ≤ Hm W0 (P.f n) x * (χ (x i) * P.f n x) + (gr (P.f n) (fun x => χ (x i) * P.f n x) x / 2 + W0 x * P.f n x * (χ (x i) * P.f n x) - Hm W0 (P.f n) x * (χ (x i) * P.f n x)) + -1 * (χ (x i) * er i (P.f n) x)
  have a := (c1 i 0).grl χ d (P.f n) x
  --> a : gr (fun x => χ ((c1 i 0).l x)) (P.f n) x = ∑ m, D (b m) χ ((c1 i 0).l x) * D ((c1 i 0).v m) (P.f n) x
  have : gr (P.f n) (fun x => χ (x i)*P.f n x) x = gr (fun x => χ (x i)) (P.f n) x*P.f n x+χ (x i)*gr (P.f n) (P.f n) x := by
    dd [gr]; simp only [Fin.sum_univ_three,Fin.sum_univ_six]; ring
  simp only [c1l,sub_zero] at a
  --> a : gr (fun x => χ (x i)) (P.f n) x = ∑ x_1, D (b x_1) χ (x i) * D ((c1 i 0).v x_1) (P.f n) x
  rw [this,a,gr_ki i,D_exp]; simp only [er,Ch.cop,Fin.sum_univ_three]; linarith
end Sq
variable {f g W : X → ℝ}
def sn (i : Fin 6) : ℝ := if i.val < 3 then 1 else -1
lemma sn2 (i) : sn i^2 = 1 := by unfold sn; /-> ⊢ (if ↑i < 3 then 1 else -1) ^ 2 = 1 -/ split_ifs <;> simp
def T (a c : ℝ) (i : Fin 6) (x : X) := sn i*(a*Real.cos (3.1*co 1 (x i))+c*Real.sin (3.1*co 1 (x i)))
@[fun_prop] lemma sm_T (a c i) : Sm (T a c i) := by unfold T; /-> ⊢ Sm fun x => sn i * (a * Real.cos (3.1 * co 1 (x i)) + c * Real.sin (3.1 * co 1 (x i))) -/ fun_prop
lemma D_T (a c i v) : D v (T a c i) = fun x => co 1 (v i)*T (3.1*c) (-3.1*a) i x := by unfold T; dd [Dx (co 1), D_co]; ext; /-> ⊢ sn i * (a * (-Real.sin (3.1 * co 1 (x✝ i)) * (3.1 * co 1 (v i))) + c * (Real.cos (3.1 * co 1 (x✝ i)) * (3.1 * co 1 (v i)))) = co 1 (v i) * (sn i * (3.1 * c * Real.cos (3.1 * co 1 (x✝ i)) + -3.1 * a * Real.sin (3.1 * co 1 (x✝ i)))) -/ ring
lemma ce (i j k) : co 1 (e i k j) = if k = 1 then if i = j then 1 else 0 else 0 := by simp only [e_ap, apply_ite (co 1), co_b, co_zero]; /-> ⊢ (if j = i then if 1 = k then 1 else 0 else 0) = if k = 1 then if i = j then 1 else 0 else 0 -/ grind
lemma Tb (a c i x) : |T a c i x| ≤ |a|+|c| := by
  rw [T, abs_mul, show |sn i| = 1 by unfold sn; split_ifs <;> simp]; grw [abs_add_le, abs_mul, abs_mul, Real.abs_cos_le_one, Real.abs_sin_le_one]; /-> ⊢ 1 * (|a| * 1 + |c| * 1) ≤ |a| + |c| -/ simp
lemma Bd.T {a c i} (h : Bd F) : Bd fun n m x => T a c i x*F n m x := h.mul (fun _ => (sm_T a c i).ct) fun _ => Tb a c i
def Ui (a c : ℝ) (i : Fin 6) (f : X → ℝ) (x : X) := T a c i x*D (e i 1) f x+T (3.1*c) (-3.1*a) i x*(2⁻¹*f x)
def U (a c : ℝ) (f : X → ℝ) (x : X) := ∑ i, Ui a c i f x
@[fun_prop] lemma sm_Ui (a c i) (s : Sm f) : Sm (fun x => Ui a c i f x) := by unfold Ui; /-> ⊢ Sm fun x => T a c i x * D (e i 1) f x + T (3.1 * c) (-3.1 * a) i x * (2⁻¹ * f x) -/ fun_prop
@[fun_prop] lemma sm_U (a c) (s : Sm f) : Sm (fun x => U a c f x) := by unfold U; /-> ⊢ Sm fun x => ∑ i, Ui a c i f x -/ fun_prop
lemma cs_U (a c) (s : CS f) : CS (U a c f) := by unfold U Ui; /-> ⊢ CS fun x => ∑ i, (T a c i x * D (e i 1) f x + T (3.1 * c) (-3.1 * a) i x * (2⁻¹ * f x)) -/ cs
lemma Sq.bUU (P : Sq) (a c) : Bd fun n _ x => U a c (U a c (P.f n)) x := by
  unfold U Ui; dd [D_T, mul_assoc]
  repeat' with_reducible first | exact P.b0 | exact P.b1 _ _ | exact P.b2 _ _ _ _ | apply Bd.add | apply Bd.T | apply Bd.c | (apply Bd.sum; intro _)
def M3 (a c : ℝ) (W f : X → ℝ) (i j : Fin 6) (x : X) := T a c i x*T a c j x*D (e j 1) (D (e i 1) W) x*f x^2/2 + (if j = i then 1 else 0)*
  ((3.1^2/2*T a c i x^2+T (3.1*c) (-3.1*a) i x^2)*D (e i 1) f x^2+3.1^4/8*T a c i x^2*f x^2+T a c i x*T (3.1*c) (-3.1*a) i x*(D (e i 1) W x*f x^2-3.1^2*f x*D (e i 1) f x)/2)
lemma m3 (a c) (w : Sm W) (s : Sm f) (k : CS f) : Nl fun x => Hm W (U a c f) x*U a c f x+Hm W f x*U a c (U a c f) x-∑ i, ∑ j, M3 a c W f i j x := by
  have t : Sm (U a c f) := sm_U a c s
  have h1 : ∀ i, Nl fun x => Hm W (U a c f) x*Ui a c i f x+Hm W f x*Ui a c i (U a c f) x - (T (3.1*c) (-3.1*a) i x*D (e i 1) f x*D (e i 1) (U a c f) x+(3.1^2/4*T (3.1*c) (-3.1*a) i x-T a c i x*D (e i 1) W x)*f x*U a c f x) := fun i => by
    --> i : Fin 6
    --> ⊢ Nl fun x => Hm W (U a c f) x * Ui a c i f x + Hm W f x * Ui a c i (U a c f) x - (T (3.1 * c) (-3.1 * a) i x * D (e i 1) f x * D (e i 1) (U a c f) x + (3.1 ^ 2 / 4 * T (3.1 * c) (-3.1 * a) i x - T a c i x * D (e i 1) W x) * f x * U a c f x)
    generalize U a c f = g at t
    --> g : X → ℝ;  t : Sm g
    --> ⊢ Nl fun x => Hm W g x * Ui a c i f x + Hm W f x * Ui a c i g x - (… * D (e i 1) g x + … * g x)
    refine (((hyp1 (e i 1) (sm_T a c i).c2 w s t k).mul (-1)).add ((nD (e i 1) fun x => T a c i x*f x*g x).mul (-3.1^2/4))).cg fun x => ?_
    --> x : X
    --> ⊢ … = -1 * (gr (T a c i) g x * D (e i 1) f x / 2 + gr (T a c i) f x * D (e i 1) g x / 2 + gr (D (e i 1) (T a c i)) f x * g x / 4 + gr (D (e i 1) (T a c i)) g x * f x / 4 - T a c i x * D (e i 1) W x * f x * g x - (Hm W f x * UU (e i 1) (T a c i) g x + Hm W g x * UU (e i 1) (T a c i) f x)) + -3.1 ^ 2 / 4 * D (e i 1) (fun x => T a c i x * f x * g x) x
    dd [UU,Ui,gr,D_T,ce,if_true]
    simp only [ite_mul,zero_mul,one_mul,Finset.sum_ite_eq',Finset.mem_univ,if_true,T]; ring
  have h2 : ∀ i j, Nl fun x => (T (3.1*c) (-3.1*a) i x*D (e i 1) f x*D (e i 1) (Ui a c j f) x+(3.1^2/4*T (3.1*c) (-3.1*a) i x-T a c i x*D (e i 1) W x)*f x*Ui a c j f x)-M3 a c W f i j x := fun i j => by
    --> i j : Fin 6
    --> ⊢ Nl fun x => T (3.1 * c) (-3.1 * a) i x * D (e i 1) f x * D (e i 1) (Ui a c j f) x + (3.1 ^ 2 / 4 * T (3.1 * c) (-3.1 * a) i x - T a c i x * D (e i 1) W x) * f x * Ui a c j f x - M3 a c W f i j x
    refine ((nD (e j 1) fun x => T a c j x*(T (3.1*c) (-3.1*a) i x*D (e i 1) f x^2+(3.1^2/4*T (3.1*c) (-3.1*a) i x-T a c i x*D (e i 1) W x)*f x^2)).mul (1/2)).cg fun x => ?_
    --> x : X
    --> ⊢ … = 1 / 2 * D (e j 1) (fun x => T a c j x * (T (3.1 * c) (-3.1 * a) i x * D (e i 1) f x ^ 2 + (3.1 ^ 2 / 4 * T (3.1 * c) (-3.1 * a) i x - T a c i x * D (e i 1) W x) * f x ^ 2)) x
    unfold Ui M3; dd [D_T,ce,if_true,D_comm s (e i 1) (e j 1)]
    by_cases h : j = i
    --> h : j = i  ⊢ (long)
    · subst h; simp only [if_true,T]; push_cast; ring
    --> h : ¬j = i  ⊢ (long)
    · simp only [h,Ne.symm h,if_false,T]; push_cast; ring
  refine (Nl.sum fun i => (h1 i).add (Nl.sum (h2 i))).cg fun x => ?_
  --> x : X  ⊢ (long)
  have : ∀ v, D v (U a c f) = fun x => ∑ j, D v (Ui a c j f) x := fun v => D_sum _ fun j => (sm_Ui a c j s).df
  simp only [this, U, Finset.sum_add_distrib, Finset.sum_sub_distrib, ← Finset.mul_sum]; ring
lemma M3s (W f i j x) : M3 3.1 0 W f i j x+M3 0 (-3.1) W f i j x = 3.1^2/2*(sn i*sn j*Real.cos (3.1*co 1 (x i-x j))*D (e j 1) (D (e i 1) W) x*f x^2+if j = i then 28.83*D (e i 1) f x^2+3.1^4/4*f x^2 else 0) := by
  simp only [M3,T,co_sub,mul_sub (3.1:ℝ),Real.cos_sub]
  split_ifs with h
  --> h : j = i  ⊢ (long)
  · have := Real.cos_sq_add_sin_sq (3.1*co 1 (x i))
    --> this : Real.cos (3.1 * co 1 (x i)) ^ 2 + Real.sin (3.1 * co 1 (x i)) ^ 2 = 1  ⊢ (long)
    linear_combination 3.1^2/2*(28.83*D (e i 1) f x^2+3.1^4/4*f x^2)*(sn i^2*this+sn2 i)
  --> h : ¬j = i  ⊢ (long)
  · ring
end
section

lemma dot_eq (a d) : dot a d = ⟪a,d⟫ := by simp [dot,co,PiLp.inner_apply,Fin.sum_univ_three,mul_comm]
lemma dot_le (a d) : dot a d ≤ ‖a‖*‖d‖ := by rw [dot_eq]; /-> ⊢ ⟪a, d⟫ ≤ ‖a‖ * ‖d‖ -/ exact real_inner_le_norm _ _
lemma dot_sq (a d) : dot a d^2 ≤ S a*S d := by rw [S_eq,S_eq,← mul_pow,← sq_abs,dot_eq]; /-> ⊢ |⟪a, d⟫| ^ 2 ≤ (‖a‖ * ‖d‖) ^ 2 -/ grw [abs_real_inner_le_norm]
lemma co_le (k d) : |co k d| ≤ ‖d‖ := PiLp.norm_apply_le d k
lemma co_sq (k d) : co k d^2 ≤ S d := by rw [S_eq,← sq_abs]; /-> ⊢ |co k d| ^ 2 ≤ ‖d‖ ^ 2 -/ grw [co_le]
lemma cu (k m d) : |co k d*u m d| ≤ 1 := by have := u0 m d; rw [abs_mul,abs_of_pos this]; /-> this : 0 < u m d  ⊢ |co k d| * u m d ≤ 1 -/ grw [co_le,ur]
lemma cu2 (k m d) : (co k d*u m d)^2 ≤ 1 := (sq_le_one_iff_abs_le_one _).2 (cu k m d)
macro "cc" : tactic => `(tactic| simp only [dot, S, Fin.sum_univ_three, co_add, co_sub, co_neg, co_smul, co_b, co_zero, Fin.reduceEq, if_true, if_false, Nat.cast_ofNat, Nat.reduceSub])
def Ym (a : ℝ) (m : ℕ) (d : Space) : Space := (u m d-a*co 1 d^2*u m d^3)•d+(2*a*co 1 d*u m d)•b 1
lemma Ymc (a m) : ContDiff ℝ 2 (Ym a m) := ((Sm.c2 (f := fun d => u m d-a*co 1 d^2*u m d^3) (by fun_prop)).smul contDiff_id).add ((Sm.c2 (f := fun d => 2*a*co 1 d*u m d) (by fun_prop)).smul contDiff_const)
lemma Yodd (a m x y) : Ym a m (x-y) = -Ym a m (y-x) := by
  simp only [Ym,u,S_eq,norm_sub_rev x y,co_sub]; /-> ⊢ ((√(‖y - x‖ ^ 2 + ep m))⁻¹ - a * (co 1 x - co 1 y) ^ 2 * (√(‖y - x‖ ^ 2 + ep m))⁻¹ ^ 3) • (x - y) + (2 * a * (co 1 x - co 1 y) * (√(‖y - x‖ ^ 2 + ep m))⁻¹) • b 1 = -(((√(‖y - x‖ ^ 2 + ep m))⁻¹ - a * (co 1 y - co 1 x) ^ 2 * (√(‖y - x‖ ^ 2 + ep m))⁻¹ ^ 3) • (y - x) + (2 * a * (co 1 y - co 1 x) * (√(‖y - x‖ ^ 2 + ep m))⁻¹) • b 1) -/ module
lemma JY {a : ℝ} (a0 : -1/2 ≤ a) (a1 : a ≤ 1) (m d v) : 0 ≤ Jc (Ym a m) d v := by
  have u0 := u0 m d
  --> u0 : 0 < u m d
  have c := cu2 1 m d
  --> c : (co 1 d * u m d) ^ 2 ≤ 1
  let w := v-(u m d^2*dot v d)•d
  have : Jc (Ym a m) d v = u m d*((1-a*(co 1 d*u m d)^2)*(S w+(1-S d*u m d^2)*(u m d*dot v d)^2)+2*a*co 1 w^2) := by
    dd [Jc,Ym,co_add,co_smul,D_u,D_co]; unfold w; cc; ring
  rw [this]; refine mul_nonneg u0.le ?_
  --> ⊢ 0 ≤ (1 - a * (co 1 d * u m d) ^ 2) * (S w + (1 - S d * u m d ^ 2) * (u m d * dot v d) ^ 2) + 2 * a * co 1 w ^ 2
  have c0 := sq_nonneg (co 1 d*u m d)
  --> c0 : 0 ≤ (co 1 d * u m d) ^ 2
  generalize (co 1 d*u m d)^2 = t at *
  --> t : ℝ;  c : t ≤ 1;  this : Jc (Ym a m) d v = u m d * ((1 - a * t) * … + 2 * a * co 1 w ^ 2)
  --> c0 : 0 ≤ t
  --> ⊢ 0 ≤ (1 - a * t) * (S w + (1 - S d * u m d ^ 2) * (u m d * dot v d) ^ 2) + 2 * a * co 1 w ^ 2
  have h : 0 ≤ 1-a*t := by nlinarith
  have k : 0 ≤ 1-a*t+2*a := by rcases le_total 0 a with h|h <;> nlinarith
  linarith [mul_nonneg h (mul_nonneg (sub_nonneg.2 (uS m d)) (sq_nonneg (u m d*dot v d))), mul_nonneg h (sub_nonneg.2 (co_sq 1 w)), mul_nonneg k (sq_nonneg (co 1 w))]
lemma dvY (a m) : dv (Ym a m) = fun d => (3+2*a)*u m d-S d*u m d^3+a*co 1 d^2*(3*S d*u m d^5-7*u m d^3) := by
  ext d; dd [dv,Ym,co_add,co_smul,D_u,D_co]; cc; /-> d : Space  ⊢ (long) -/ ring
def vyy (m : ℕ) (d : Space) := 3*co 1 d^2*u m d^5-u m d^3
def bb (d : Space) (t : ℝ) := t*((1-S d*t^2)/2+3*(1-S d*t^2)^2/8)
lemma bih (a m d) : ∑ k, D (b k) (D (b k) (dv (Ym a m))) d = -15*((1-a)*(1-S d*u m d^2)^2*u m d^3)+8*a*(vyy m d+D (b 1) (D (b 1) fun d => bb d (u m d)) d) := by
  rw [dvY]; dd [bb,vyy,D_u,D_co,D_S,dot_b]; cc; push_cast; ring
lemma Sq.mor (P : Sq) (C : Ch) {a : ℝ} (a0 : -1/2 ≤ a) (a1 : a ≤ 1) : Ng fun n m x => (-2*C.n^2*a*vyy m (C.l x)-dot (Ym a m (C.l x)) (C.p (Wm m) x))*P.f n x^2 := by
  have aa : |a| ≤ 1 := abs_le.2 ⟨by linarith,a1⟩
  have su : ∀ m d, |S d*u m d^2| ≤ 1 := fun m d => by rw [abs_of_nonneg (mul_nonneg (S0 d) (sq_nonneg _))]; /-> m : ℕ;  d : Space  ⊢ S d * u m d ^ 2 ≤ 1 -/ exact uS m d
  have h := P.hyp C (Ym a) (Ymc a) (M := 4) (N := 16) (fun k m d => by
    --> k : Fin 3;  m : ℕ;  d : Space  ⊢ |co k (Ym a m d)| ≤ 4
    have e : co k (Ym a m d) = (co k d*u m d)-a*(co 1 d*u m d)^2*(co k d*u m d)+2*a*(co 1 d*u m d)*co k (b 1) := by simp only [Ym,co_add,co_smul]; /-> ⊢ (u m d - a * co 1 d ^ 2 * u m d ^ 3) * co k d + 2 * a * co 1 d * u m d * co k (b 1) = … -/ ring
    have h1 := cu k m d; have h2 := cu 1 m d; have h3 : |co k (b 1)| ≤ 1 := by rw [co_b]; /-> h1 : |co k d * u m d| ≤ 1;  h2 : |co 1 d * u m d| ≤ 1  ⊢ |if k = 1 then 1 else 0| ≤ 1 -/ split_ifs <;> simp
    --> h1 : |co k d * u m d| ≤ 1;  h2 : |co 1 d * u m d| ≤ 1
    rw [e]; generalize co k d*u m d = p at *; generalize co 1 d*u m d = r at *
    --> p : ℝ;  h1 : |p| ≤ 1;  r : ℝ;  h2 : |r| ≤ 1
    --> e : co k (Ym a m d) = p - a * r ^ 2 * p + 2 * a * r * co k (b 1)
    --> ⊢ |p - a * r ^ 2 * p + 2 * a * r * co k (b 1)| ≤ 4
    grw [abs_add_le,abs_sub]; simp only [abs_mul,abs_pow]; grw [aa,h1,h2,h3]; norm_num) (fun m d => by
    --> m : ℕ;  d : Space  ⊢ |dv (Ym a m) d| ≤ 16 * (1 + u m d)
    have e : dv (Ym a m) d = u m d*(3+2*a-(S d*u m d^2)+a*(co 1 d*u m d)^2*(3*(S d*u m d^2)-7)) := by rw [dvY]; /-> ⊢ (fun d => (3 + 2 * a) * u m d - S d * u m d ^ 3 + a * co 1 d ^ 2 * (3 * S d * u m d ^ 5 - 7 * u m d ^ 3)) d = … -/ ring
    have h1 := su m d; have h2 := cu 1 m d; have u0 := u0 m d
    --> h1 : |S d * u m d ^ 2| ≤ 1;  h2 : |co 1 d * u m d| ≤ 1;  u0 : 0 < u m d
    rw [e]; generalize S d*u m d^2 = p at *; generalize co 1 d*u m d = r at *
    --> p : ℝ;  h1 : |p| ≤ 1;  r : ℝ;  h2 : |r| ≤ 1
    --> e : dv (Ym a m) d = u m d * (3 + 2 * a - p + a * r ^ 2 * (3 * p - 7))
    --> ⊢ |u m d * (3 + 2 * a - p + a * r ^ 2 * (3 * p - 7))| ≤ 16 * (1 + u m d)
    rw [abs_mul, abs_of_pos u0]; grw [abs_add_le,abs_sub,abs_add_le]; simp only [abs_mul,abs_pow]; grw [abs_sub,abs_mul,aa,h1,h2]; norm_num; /-> ⊢ u m d * 16 ≤ 16 * (1 + u m d) -/ linarith)
  --> h : Ng fun n m x => Jc (Ym a m) (C.l x) (C.p (P.f n) x) + C.n / 2 * D (C.p (P.f n) x) (dv (Ym a m)) (C.l x) * P.f n x - dot (Ym a m (C.l x)) (C.p (Wm m) x) * P.f n x ^ 2
  have sd : ∀ m, Sm (dv (Ym a m)) := fun m => by rw [dvY]; /-> m : ℕ  ⊢ Sm fun d => (3 + 2 * a) * u m d - S d * u m d ^ 3 + a * co 1 d ^ 2 * (3 * S d * u m d ^ 5 - 7 * u m d ^ 3) -/ fun_prop
  have sb : ∀ m, Sm fun d => bb d (u m d) := fun m => by unfold bb; /-> m : ℕ  ⊢ Sm fun d => u m d * ((1 - S d * u m d ^ 2) / 2 + 3 * (1 - S d * u m d ^ 2) ^ 2 / 8) -/ fun_prop
  have s2 : ∀ n, Sm fun x => P.f n x^2 := by intro; /-> n✝ : ℕ  ⊢ Sm fun x => P.f n✝ x ^ 2 -/ fun_prop
  have c2 := fun n => cs_sq (P.c n)
  --> c2 : ∀ (n : ℕ), CS fun x => P.f n x ^ 2
  have n1 := ngN fun n m => (Nl.sum fun k => C.ibp k (D (b k) (dv (Ym a m))) (c1_D (sd m)) (s2 n).c1 (c2 n)).mul (-C.n/4)
  --> n1 : Ng fun n m x => -C.n / 4 * ∑ i, (C.n * D (b i) (D (b i) (dv (Ym a m))) (C.l x) * P.f n x ^ 2 + D (b i) (dv (Ym a m)) (C.l x) * D (C.v i) (fun x => P.f n x ^ 2) x)
  have n2 := ngN fun n m => (C.ibp 1 (D (b 1) fun d => bb d (u m d)) (c1_D (sb m)) (s2 n).c1 (c2 n)).mul (2*a*C.n)
  --> n2 : Ng fun n m x => 2 * a * C.n * (C.n * D (b 1) (D (b 1) fun d => bb d (u m d)) (C.l x) * P.f n x ^ 2 + D (b 1) (fun d => bb d (u m d)) (C.l x) * D (C.v 1) (fun x => P.f n x ^ 2) x)
  have n3 := ngN fun n m => (C.ibp (f := D (C.v 1) fun x => P.f n x^2) 1 _ (sb m).c1 (c1_D (s2 n)) (cs_D (c2 n))).mul (-2*a)
  --> n3 : Ng fun n m x => -2 * a * (C.n * D (b 1) (fun d => bb d (u m d)) (C.l x) * D (C.v 1) (fun x => P.f n x ^ 2) x + bb (C.l x) (u m (C.l x)) * D (C.v 1) (D (C.v 1) fun x => P.f n x ^ 2) x)
  have n4 := ngC fun n => (C.cv (f := D (C.v 1) (D (C.v 1) fun x => P.f n x^2)) bb (by unfold bb; have := sm_S.ct; fun_prop) 3 (fun m d => by
    --> n m : ℕ;  d : Space  ⊢ |bb d (u m d)| ≤ 3 * (1 + u m d ^ 2)
    have h1 := su m d; have u0 := u0 m d
    --> h1 : |S d * u m d ^ 2| ≤ 1;  u0 : 0 < u m d
    unfold bb; generalize S d*u m d^2 = p at *
    --> p : ℝ;  h1 : |p| ≤ 1  ⊢ |u m d * ((1 - p) / 2 + 3 * (1 - p) ^ 2 / 8)| ≤ 3 * (1 + u m d ^ 2)
    rw [abs_mul,abs_of_pos u0]; grw [abs_add_le]; simp only [abs_mul,abs_div,abs_pow]; grw [abs_sub,h1]; norm_num; nlinarith) (ct_D (sm_D (s2 n))) (cs_D (cs_D (c2 n)))).mul (2*a)
  --> n4 : Ng fun n m x => 2 * a * (bb (C.l x) (u m (C.l x)) * D (C.v 1) (D (C.v 1) fun x => P.f n x ^ 2) x) - 2 * a * (bb (C.l x) ‖C.l x‖⁻¹ * D (C.v 1) (D (C.v 1) fun x => P.f n x ^ 2) x)
  refine ((((h.add n1).add n2).add n3).add n4).le fun n m x => ?_
  --> n m : ℕ;  x : X  ⊢ (long)
  have z : bb (C.l x) ‖C.l x‖⁻¹ = 0 := by by_cases h : C.l x = 0 <;> simp [bb,S_eq,h]
  have d : ∀ v, D v (fun x => P.f n x^2) x = 2*P.f n x*D v (P.f n) x := fun v => by simp [D_pow 2 (P.s n).df]
  have B := congrArg (· * (C.n*P.f n x)^2) (bih a m (C.l x))
  --> B : (∑ k, D (b k) (D (b k) (dv (Ym a m))) (C.l x)) * (C.n * P.f n x) ^ 2 = (-15 * ((1 - a) * (1 - S (C.l x) * u m (C.l x) ^ 2) ^ 2 * u m (C.l x) ^ 3) + 8 * a * (vyy m (C.l x) + D (b 1) (D (b 1) fun d => bb d (u m d)) (C.l x))) * (C.n * P.f n x) ^ 2
  --> ⊢ (long)
  have : 0 ≤ (1-a)*(1-S (C.l x)*u m (C.l x)^2)^2*u m (C.l x)^3*(C.n*P.f n x)^2 := by have := u0 m (C.l x); have := sub_nonneg.2 a1; /-> this✝ : 0 < u m (C.l x);  this : 0 ≤ 1 - a -/ positivity
  simp only [z,d,D_exp (C.p _ _),C.cop,Fin.sum_univ_three] at B ⊢
  --> B : (D (b 0) (D (b 0) (dv (Ym a m))) (C.l x) + D (b 1) (D (b 1) (dv (Ym a m))) (C.l x) + D (b 2) (D (b 2) (dv (Ym a m))) (C.l x)) * (C.n * P.f n x) ^ 2 = …
  --> ⊢ (long)
  linarith [JY a0 a1 m (C.l x) (C.p (P.f n) x)]
def s0 (j : ℕ) (k : Fin 3) (d : Space) (t : ℝ) := (co k d*t)*(co 1 d*t)^j*t
def s1 (j : ℕ) (k : Fin 3) (d : Space) (t : ℝ) := t^2*((co 1 d*t)^j*(1-(j+2)*(co k d*t)^2)+j*(co k d*t)*(co 1 d*t)^(j-1)*co 1 (b k))
lemma Ch.sing (C : Ch) (j) (hj : j = 0 ∨ j = 2) (k) {f : X → ℝ} (h : ContDiff ℝ 1 f) (c : CS f) : Nl fun x => C.n*(s1 j k (C.l x) ‖C.l x‖⁻¹*f x)+s0 j k (C.l x) ‖C.l x‖⁻¹*D (C.v k) f x := by
  have := fun k => (sm_co k).ct
  --> this : ∀ (k : Fin 3), Continuous (co k)
  have a := ((C.cv (s1 j k) (by unfold s1; fun_prop) 7 (fun m d => by
    --> m : ℕ;  d : Space  ⊢ |s1 j k d (u m d)| ≤ 7 * (1 + u m d ^ 2)
    have h1 := Z.cu k m d; have h2 := Z.cu 1 m d; have h3 : |co 1 (b k)| ≤ 1 := by rw [co_b]; /-> h1 : |co k d * u m d| ≤ 1;  h2 : |co 1 d * u m d| ≤ 1  ⊢ |if 1 = k then 1 else 0| ≤ 1 -/ split_ifs <;> simp
    --> h1 : |co k d * u m d| ≤ 1;  h2 : |co 1 d * u m d| ≤ 1
    unfold s1; generalize co k d*u m d = p at *; generalize co 1 d*u m d = r at *
    --> p : ℝ;  h1 : |p| ≤ 1;  r : ℝ;  h2 : |r| ≤ 1
    --> ⊢ |u m d ^ 2 * (r ^ j * (1 - (↑j + 2) * p ^ 2) + ↑j * p * r ^ (j - 1) * co 1 (b k))| ≤ 7 * (1 + u m d ^ 2)
    rw [abs_mul,abs_sq]; grw [abs_add_le]; simp only [abs_mul,abs_pow]; grw [abs_sub,abs_mul,abs_pow,h1,h2,h3]
    --> ⊢ u m d ^ 2 * (1 ^ j * (|1| + |↑j + 2| * 1 ^ 2) + |↑j| * 1 * 1 ^ (j - 1) * 1) ≤ 7 * (1 + u m d ^ 2)
    rcases hj with rfl|rfl <;> norm_num <;> linarith [sq_nonneg (u m d)]) h.continuous c).mul C.n).add (C.cv (s0 j k) (by unfold s0; fun_prop) 1 (fun m d => by
    --> m : ℕ;  d : Space  ⊢ |s0 j k d (u m d)| ≤ 1 * (1 + u m d ^ 2)
    rw [s0,abs_mul,abs_mul,abs_pow]; grw [Z.cu,Z.cu]; rw [one_pow,abs_of_pos (u0 m d)]; nlinarith [u0 m d]) (c0D h (C.v k)) (cs_D c))
  --> a : Cv (fun m x => C.n * (s1 j k (C.l x) (u m (C.l x)) * f x) + s0 j k (C.l x) (u m (C.l x)) * D (C.v k) f x) fun x => C.n * (s1 j k (C.l x) ‖C.l x‖⁻¹ * f x) + s0 j k (C.l x) ‖C.l x‖⁻¹ * D (C.v k) f x
  refine ⟨a.2.1, tendsto_nhds_unique a.2.2 (tendsto_const_nhds.congr fun m => ((C.ibp k (fun d => s0 j k d (u m d)) (Sm.c1 (by unfold s0; fun_prop)) h c).cg fun x => ?_).2.symm)⟩
  --> m : ℕ;  x : X
  --> ⊢ (fun m x => C.n * (s1 j k (C.l x) (u m (C.l x)) * f x) + s0 j k (C.l x) (u m (C.l x)) * D (C.v k) f x) m x = C.n * D (b k) (fun d => s0 j k d (u m d)) (C.l x) * f x + s0 j k (C.l x) (u m (C.l x)) * D (C.v k) f x
  dd [s0,s1,D_u,D_co,dot_b]; rcases hj with rfl|rfl <;> cc <;> push_cast <;> ring
lemma mono {Y} (h : ContDiff ℝ 2 Y) (x y : Space) {c} (l : ∀ t ∈ Set.Icc (0:ℝ) 1, c ≤ Jc Y (y+t•(x-y)) (x-y)) : c ≤ dot (Y x-Y y) (x-y) := by
  have d := fun t => HasDerivAt.fun_sum (u := Finset.univ) fun k _ => (D_line (f := fun d => co k (Y d)) ((sm_co k).df.comp (h.differentiable (by simp))) y (x-y) t).const_mul (co k (x-y))
  --> d : ∀ (t : ℝ), HasDerivAt (fun y_1 => ∑ i, co i (x - y) * co i (Y (y + y_1 • (x - y)))) (∑ i, co i (x - y) * D (x - y) (fun d => co i (Y d)) (y + t • (x - y))) t
  obtain ⟨t,a,k⟩ := exists_hasDerivAt_eq_slope _ _ one_pos (fun t _ => (d t).continuousAt.continuousWithinAt) fun t _ => d t
  --> t : ℝ;  a : t ∈ Set.Ioo 0 1
  --> k : ∑ i, co i (x - y) * D (x - y) (fun d => co i (Y d)) (y + t • (x - y)) = (∑ i, co i (x - y) * co i (Y (y + 1 • (x - y))) - ∑ i, co i (x - y) * co i (Y (y + 0 • (x - y)))) / (1 - 0)
  refine (l t ⟨a.1.le,a.2.le⟩).trans (k.trans ?_).le
  --> ⊢ (∑ i, co i (x - y) * co i (Y (y + 1 • (x - y))) - ∑ i, co i (x - y) * co i (Y (y + 0 • (x - y)))) / (1 - 0) = dot (Y x - Y y) (x - y)
  simp only [one_smul,zero_smul,add_zero,add_sub_cancel]; cc; /-> ⊢ ((co 0 x - co 0 y) * co 0 (Y x) + (co 1 x - co 1 y) * co 1 (Y x) + (co 2 x - co 2 y) * co 2 (Y x) - ((co 0 x - co 0 y) * co 0 (Y y) + (co 1 x - co 1 y) * co 1 (Y y) + (co 2 x - co 2 y) * co 2 (Y y))) / (1 - 0) = (co 0 (Y x) - co 0 (Y y)) * (co 0 x - co 0 y) + (co 1 (Y x) - co 1 (Y y)) * (co 1 x - co 1 y) + (co 2 (Y x) - co 2 (Y y)) * (co 2 x - co 2 y) -/ ring
def tt (d : Space) := (co 1 d/‖d‖)^2
lemma tt0 (d) : 0 ≤ tt d := sq_nonneg _
lemma tt1 (d) : tt d ≤ 1 := by rw [tt,div_pow,← S_eq]; /-> ⊢ co 1 d ^ 2 / S d ≤ 1 -/ exact div_le_one_of_le₀ (co_sq _ _) (S0 _)
lemma supp {a : ℝ} (a0 : -1/2 ≤ a) (a1 : a ≤ 1) (m z d) : dot (Ym a m z) d ≤ ‖d‖*(1+a*tt d) := by
  by_cases h : d = 0; /-> h : d = 0 -/ simp [h,dot]
  --> h : ¬d = 0
  obtain ⟨r,r0,w,w1,rfl⟩ : ∃ r : ℝ, 0 < r ∧ ∃ w : Space, ‖w‖ = 1 ∧ d = r•w := ⟨‖d‖, by simpa, ‖d‖⁻¹•d, by simp [norm_smul,h], by simp [h]⟩
  --> ⊢ dot (Ym a m z) (r • w) ≤ ‖r • w‖ * (1 + a * tt (r • w))
  simp only [tt,norm_smul_of_nonneg r0.le,w1,mul_one,co_smul,mul_div_cancel_left₀ _ r0.ne']
  --> ⊢ dot (Ym a m z) (r • w) ≤ r * (1 + a * co 1 w ^ 2)
  rw [dot_eq,real_inner_smul_right,← dot_eq]; gcongr
  --> ⊢ dot (Ym a m z) w ≤ 1 + a * co 1 w ^ 2
  have c := cu2 1 m z; have c0 := sq_nonneg (co 1 z*u m z)
  --> c : (co 1 z * u m z) ^ 2 ≤ 1;  c0 : 0 ≤ (co 1 z * u m z) ^ 2
  have h : 0 ≤ 1-a*(co 1 z*u m z)^2 := by nlinarith
  have k : 0 ≤ 1-a*(co 1 z*u m z)^2+2*a := by rcases le_total 0 a with h|h <;> nlinarith
  have w2 : S w ≤ 1 := by simp [S_eq,w1]
  have := add_nonneg (mul_nonneg h (sub_nonneg.2 (add_le_add (add_le_add (uS m z) w2) (co_sq 1 (u m z•z-w))))) (mul_nonneg k (sq_nonneg (co 1 (u m z•z-w))))
  --> this : 0 ≤ (1 - a * (co 1 z * u m z) ^ 2) * (1 + 1 + S (u m z • z - w) - (S z * u m z ^ 2 + S w + co 1 (u m z • z - w) ^ 2)) + (1 - a * (co 1 z * u m z) ^ 2 + 2 * a) * co 1 (u m z • z - w) ^ 2
  revert this; unfold Ym; cc; intro; linarith
lemma own (m d) : u m d^3*(4*(‖d‖*(1+ -1/2*tt d))-2*dot (Ym (-1/2) m d) d) ≤ 2*u m d^2 := by
  have y : co 1 d^2 = tt d*‖d‖^2 := by by_cases h : d = 0 <;> simp [tt,div_pow,h]
  have : dot (Ym (-1/2) m d) d = (u m d+co 1 d^2*u m d^3/2)*S d-co 1 d^2*u m d := by unfold Ym; cc; /-> ⊢ ((u m d - -1 / 2 * co 1 d ^ 2 * u m d ^ 3) * co 0 d + 2 * (-1 / 2) * co 1 d * u m d * 0) * co 0 d + ((u m d - -1 / 2 * co 1 d ^ 2 * u m d ^ 3) * co 1 d + 2 * (-1 / 2) * co 1 d * u m d * 1) * co 1 d + ((u m d - -1 / 2 * co 1 d ^ 2 * u m d ^ 3) * co 2 d + 2 * (-1 / 2) * co 1 d * u m d * 0) * co 2 d = … * (co 0 d ^ 2 + co 1 d ^ 2 + co 2 d ^ 2) - co 1 d ^ 2 * u m d -/ ring
  rw [this,y,S_eq]
  --> ⊢ u m d ^ 3 * (4 * (‖d‖ * (1 + -1 / 2 * tt d)) - 2 * ((u m d + tt d * ‖d‖ ^ 2 * u m d ^ 3 / 2) * ‖d‖ ^ 2 - tt d * ‖d‖ ^ 2 * u m d)) ≤ 2 * u m d ^ 2
  have t0 := tt0 d; have t1 := sub_nonneg.2 (tt1 d); have := sub_nonneg.2 (ur m d)
  --> t0 : 0 ≤ tt d;  t1 : 0 ≤ 1 - tt d;  this : 0 ≤ 1 - ‖d‖ * u m d
  have : 0 ≤ u m d^2*(2*(1-tt d)*(1-‖d‖*u m d)^2+tt d*(2*(1-‖d‖*u m d)+(‖d‖*u m d)^4)) := by positivity
  linarith
def err (r : ℝ) := 0.2*(0.05+0.75*r)+1.125*(0.05+0.75*r)^2
lemma cross (m) (d w : Space) (s : ℝ) (hs : s = 1 ∨ s = -1) (r1 : ‖d‖ ≤ 1.2) (h : 1.726 ≤ s*co 1 w ∧ |co 0 w| ≤ 0.218*(s*co 1 w) ∧ co 2 w = 0) :
    dot (Ym 1 m (d+w)) d ≤ 2*(s*co 1 d+err ‖d‖*‖d‖) := by
  have r0 := norm_nonneg d; have u0 := u0 m (d+w); have u2 := u2 m (d+w)
  --> r0 : 0 ≤ ‖d‖;  u0 : 0 < u m (d + w);  u2 : (S (d + w) + ep m) * u m (d + w) ^ 2 = 1
  have y : |s*co 1 d| ≤ ‖d‖ := by rcases hs with rfl|rfl <;> simpa using co_le 1 d
  obtain ⟨h1,h2,h3⟩ := h
  --> h1 : 1.726 ≤ s * co 1 w;  h2 : |co 0 w| ≤ 0.218 * (s * co 1 w);  h3 : co 2 w = 0
  generalize hD : s*co 1 w = L at *
  --> L : ℝ;  hD : s * co 1 w = L;  h1 : 1.726 ≤ L;  h2 : |co 0 w| ≤ 0.218 * L
  have L0 : 0 < L := by linarith
  have rL : ‖d‖ ≤ 0.58*L*‖d‖ := by nlinarith
  have y1 : L*(1-0.58*‖d‖) ≤ s*co 1 (d+w) := by rw [co_add]; /-> ⊢ L * (1 - 0.58 * ‖d‖) ≤ s * (co 1 d + co 1 w) -/ linarith [(abs_le.1 y).1]
  have y0 : 0 ≤ L*(1-0.58*‖d‖) := mul_nonneg L0.le (by linarith)
  have p : S (d+w)+ep m ≤ (s*co 1 (d+w))^2+L^2*((0.218+0.58*‖d‖)^2+0.0001) := by
    have a : (|co 0 w|+‖d‖)^2 ≤ (0.218*L+0.58*L*‖d‖)^2 := by gcongr ?_^2; /-> ⊢ |co 0 w| + ‖d‖ ≤ 0.218 * L + 0.58 * L * ‖d‖ -/ linarith
    have c : co 0 w*co 0 d ≤ |co 0 w| *‖d‖ := by grw [← co_le 0 d,← abs_mul,← le_abs_self]
    have : 1 ≤ L^2 := by nlinarith
    have := S_eq d; revert this; cc; rw [h3]; intro
    --> this✝ : co 0 d ^ 2 + co 1 d ^ 2 + co 2 d ^ 2 = ‖d‖ ^ 2
    --> ⊢ (co 0 d + co 0 w) ^ 2 + (co 1 d + co 1 w) ^ 2 + (co 2 d + 0) ^ 2 + ep m ≤ (s * (co 1 d + co 1 w)) ^ 2 + …
    rcases hs with rfl|rfl <;> linarith [sq_abs (co 0 w), ep1 m, sq_nonneg (co 1 d)]
  have pl : ∀ r : ℝ, 0 ≤ r → r ≤ 1.2 → (0.95-0.75*r)*((0.218+0.58*r)^2+0.0001) ≤ (0.05+0.75*r)*(1-0.58*r)^2 := fun r a c => by nlinarith [sq_nonneg (r-1), mul_nonneg a (sq_nonneg (r-1)), mul_nonneg a (sq_nonneg (r-0.95))]
  have k : (0.95-0.75*‖d‖)*(S (d+w)+ep m) ≤ (s*co 1 (d+w))^2 := by
    have : 0 ≤ 0.95-0.75*‖d‖ := by linarith
    grw [p]; /-> ⊢ (0.95 - 0.75 * ‖d‖) * ((s * co 1 (d + w)) ^ 2 + L ^ 2 * ((0.218 + 0.58 * ‖d‖) ^ 2 + 1e-4)) ≤ (s * co 1 (d + w)) ^ 2 -/ linarith [mul_le_mul_of_nonneg_left (pl _ r0 r1) (sq_nonneg L), mul_le_mul_of_nonneg_left (pow_le_pow_left₀ y0 y1 2) (show 0 ≤ 0.05+0.75*‖d‖ by positivity)]
  have k := mul_le_mul_of_nonneg_right k (sq_nonneg (u m (d+w))); rw [mul_assoc,u2,← mul_pow] at k
  --> k : (0.95 - 0.75 * ‖d‖) * 1 ≤ (s * co 1 (d + w) * u m (d + w)) ^ 2
  have c0 := mul_nonneg (y0.trans y1) u0.le
  --> c0 : 0 ≤ s * co 1 (d + w) * u m (d + w)
  generalize d+w = z at *
  --> z : Space;  u0 : 0 < u m z;  u2 : (S z + ep m) * u m z ^ 2 = 1
  --> y1 : L * (1 - 0.58 * ‖d‖) ≤ s * co 1 z
  --> p : S z + ep m ≤ (s * co 1 z) ^ 2 + L ^ 2 * ((0.218 + 0.58 * ‖d‖) ^ 2 + 1e-4)
  --> k✝ : (0.95 - 0.75 * ‖d‖) * (S z + ep m) ≤ (s * co 1 z) ^ 2
  --> k : (0.95 - 0.75 * ‖d‖) * 1 ≤ (s * co 1 z * u m z) ^ 2;  c0 : 0 ≤ s * co 1 z * u m z
  --> ⊢ dot (Ym 1 m z) d ≤ 2 * (s * co 1 d + err ‖d‖ * ‖d‖)
  generalize hc : s*co 1 z*u m z = c at *
  --> c : ℝ;  hc : s * co 1 z * u m z = c;  k : (0.95 - 0.75 * ‖d‖) * 1 ≤ c ^ 2;  c0 : 0 ≤ c
  have c1 : c ≤ 1 := by rcases hs with rfl|rfl <;> linarith [abs_le.1 (cu 1 m z)]
  have t0 : 0 ≤ 0.05+0.75*‖d‖ := by positivity
  have k : 1-c^2 ≤ 0.05+0.75*‖d‖ := by linarith
  unfold err; generalize 0.05+0.75*‖d‖ = t at *
  --> t : ℝ;  t0 : 0 ≤ t;  k : 1 - c ^ 2 ≤ t
  --> ⊢ dot (Ym 1 m z) d ≤ 2 * (s * co 1 d + (0.2 * t + 1.125 * t ^ 2) * ‖d‖)
  have c2 : c^2 ≤ c := by nlinarith only [c0,c1]
  have n : ‖u m z•z-s•b 1‖ ≤ 0.4+1.25*t := le_of_sq_le_sq (by
    --> ⊢ ‖u m z • z - s • b 1‖ ^ 2 ≤ (0.4 + 1.25 * t) ^ 2
    rw [← S_eq]; have := uS m z; revert this; cc; intro; rcases hs with rfl|rfl <;> linarith [sq_nonneg (0.4-1.25*t)]) (by positivity)
  have e : dot (Ym 1 m z) d = 2*s*co 1 d+(1-c^2)*dot (u m z•z-s•b 1) d+(1-c)^2*(-(s*co 1 d)) := by rw [← hc]; unfold Ym; cc; rcases hs with rfl|rfl <;> ring
  have : 0 ≤ 1-c^2 := by linarith
  have : 0 ≤ 1-c := by linarith
  rw [e]; grw [dot_le,n,k,neg_le_abs (s*_),y,show 1-c ≤ t by linarith]; /-> ⊢ 2 * s * co 1 d + t * ((0.4 + 1.25 * t) * ‖d‖) + t ^ 2 * ‖d‖ ≤ … -/ linarith
def af (y : ℝ) := 4-6373*Real.arctan ((y+0.505)/1000)
def aw (y : ℝ) := (1+((y+0.505)/1000)^2)⁻¹
lemma aw0 (y) : 0 < aw y := by unfold aw; /-> ⊢ 0 < (1 + ((y + 0.505) / 1000) ^ 2)⁻¹ -/ positivity
lemma aw1 (y) : aw y ≤ 1 := inv_le_one_of_one_le₀ (by simp [sq_nonneg])
lemma daf (y) : HasDerivAt af (-6.373*aw y) y := (((((hasDerivAt_id' y).add_const _).div_const _).arctan.const_mul _).const_sub _).congr_deriv (by unfold aw; /-> ⊢ -(6373 * (1 / (1 + ((y + 0.505) / 1000) ^ 2) * (1 / 1000))) = -6.373 * (1 + ((y + 0.505) / 1000) ^ 2)⁻¹ -/ ring)
lemma daw (y) : HasDerivAt aw (-(2*((y+0.505)/1000)*aw y)*aw y/1000) y := ((((((hasDerivAt_id' y).add_const _).div_const _).fun_pow 2).const_add _).fun_inv (by positivity)).congr_deriv (by unfold aw; generalize 1+((y+0.505)/1000)^2 = z; push_cast; /-> z : ℝ  ⊢ -(2 * ((y + 0.505) / 1000) ^ 1 * (1 / 1000)) / z ^ 2 = -(2 * ((y + 0.505) / 1000) * z⁻¹) * z⁻¹ / 1000 -/ ring)
def Ya (d : Space) : Space := af (co 1 d)•b 1
lemma Yac : ContDiff ℝ 2 Ya := ContDiff.smul (f := fun d => af (co 1 d)) (contDiff_const.sub (contDiff_const.mul (Sm.c2 (f := fun d => (co 1 d+0.505)/1000) (by fun_prop)).arctan)) contDiff_const
lemma DYa (k v d) : D v (fun d => co k (Ya d)) d = -6.373*aw (co 1 d)*co k (b 1)*co 1 v := (D_ch (sm_co 1).df ((daf _).mul_const (co k (b 1)))).trans (by rw [D_co])
lemma JYa (d v) : -6.373*co 1 v^2 ≤ Jc Ya d v := by simp only [Jc,DYa]; cc; /-> ⊢ -6.373 * co 1 v ^ 2 ≤ co 0 v * (-6.373 * aw (co 1 d) * 0 * co 1 v) + co 1 v * (-6.373 * aw (co 1 d) * 1 * co 1 v) + co 2 v * (-6.373 * aw (co 1 d) * 0 * co 1 v) -/ nlinarith [aw1 (co 1 d), sq_nonneg (co 1 v)]
lemma Sq.aff (P : Sq) (i) : Ng fun n m x => -6.39*D (e i 1) (P.f n) x^2-(0.01+dot (Ya (x i)) ((c1 i 0).p (Wm m) x))*P.f n x^2 := by
  have d : dv Ya = fun d => -6.373*aw (co 1 d) := by ext; simp only [dv,DYa]; cc; /-> x✝ : Space  ⊢ -6.373 * aw (co 1 x✝) * 0 * 0 + -6.373 * aw (co 1 x✝) * 1 * 1 + -6.373 * aw (co 1 x✝) * 0 * 0 = -6.373 * aw (co 1 x✝) -/ ring
  refine (P.hyp (c1 i 0) (fun _ => Ya) (fun _ => Yac) (M := 20000) (N := 7) (fun k _ d => ?_) fun m z => ?_).le fun n m x => ?_
  --> k : Fin 3;  x✝ : ℕ;  d : Space  ⊢ |co k (Ya d)| ≤ 20000
  · simp only [Ya,af,co_smul,co_b]; generalize (co 1 d+0.505)/1000 = z
    --> z : ℝ  ⊢ |(4 - 6373 * Real.arctan z) * if k = 1 then 1 else 0| ≤ 20000
    split_ifs <;> refine abs_le.2 ⟨?_,?_⟩ <;> linarith [Real.arctan_lt_pi_div_two z, Real.neg_pi_div_two_lt_arctan z, Real.pi_le_four]
  --> m : ℕ;  z : Space  ⊢ |dv Ya z| ≤ 7 * (1 + u m z)
  · rw [d]; /-> ⊢ |(fun d => -6.373 * aw (co 1 d)) z| ≤ 7 * (1 + u m z) -/ refine abs_le.2 ⟨?_,?_⟩ <;> linarith [aw0 (co 1 z), aw1 (co 1 z), u0 m z]
  --> n m : ℕ;  x : X
  --> ⊢ … ≤ Jc Ya ((c1 i 0).l x) ((c1 i 0).p (P.f n) x) + (c1 i 0).n / 2 * D ((c1 i 0).p (P.f n) x) (dv Ya) ((c1 i 0).l x) * P.f n x - dot (Ya ((c1 i 0).l x)) ((c1 i 0).p (Wm m) x) * P.f n x ^ 2
  grw [← JYa]; rw [d,D_ch (sm_co 1).df ((daw _).const_mul _)]; simp only [D_co,Ch.cop,c1l,sub_zero,c1_v,c1_n]; rw [show (c1 i 0).v = e i from rfl]
  --> ⊢ … ≤ -6.373 * D (e i 1) (P.f n) x ^ 2 + 1 / 2 * (-6.373 * (-(2 * ((co 1 (x i) + 0.505) / 1000) * aw (co 1 (x i))) * aw (co 1 (x i)) / 1000) * D (e i 1) (P.f n) x) * P.f n x - dot (Ya (x i)) ((c1 i 0).p (Wm m) x) * P.f n x ^ 2
  generalize co 1 (x i) = y
  --> y : ℝ
  --> ⊢ … ≤ -6.373 * D (e i 1) (P.f n) x ^ 2 + 1 / 2 * (-6.373 * (-(2 * ((y + 0.505) / 1000) * aw y) * aw y / 1000) * D (e i 1) (P.f n) x) * P.f n x - …
  have : |2*((y+0.505)/1000)*aw y*aw y| ≤ 1 := by
    rw [abs_mul,abs_mul,abs_of_pos (aw0 y)]; refine mul_le_one₀ ?_ (aw0 y).le (aw1 y)
    --> ⊢ |2 * ((y + 0.505) / 1000)| * aw y ≤ 1
    rw [aw,mul_inv_le_iff₀ (by positivity)]; generalize (y+0.505)/1000 = z; /-> z : ℝ  ⊢ |2 * z| ≤ 1 * (1 + z ^ 2) -/ refine abs_le.2 ⟨?_,?_⟩ <;> linarith [sq_nonneg (z-1), sq_nonneg (z+1)]
  generalize D (e i 1) (P.f n) x = p; generalize P.f n x = f
  --> p f : ℝ  ⊢ -6.39 * p ^ 2 - … * f ^ 2 ≤ -6.373 * p ^ 2 + 1 / 2 * (… * p) * f - … * f ^ 2
  linarith [mul_le_mul_of_nonneg_left (abs_le.1 this).1 (sq_nonneg (p+f)), mul_le_mul_of_nonneg_left (abs_le.1 this).2 (sq_nonneg (p-f)), sq_nonneg p, sq_nonneg f]
lemma afm (y z) : af y*(y-z) ≤ af z*(y-z) := by
  have : Antitone af := antitone_of_hasDerivAt_nonpos daf fun y => by have := aw0 y; change _ ≤ (0:ℝ); /-> this : 0 < aw y  ⊢ -6.373 * aw y ≤ 0 -/ linarith
  rcases le_total y z with h|h <;> nlinarith [this h]
lemma afv {y : ℝ} (h : y ∈ Set.Icc (-4) 4) : |af y+6.373*(y+0.505)-4| ≤ 0.001 := by
  have := (convex_Icc (-4:ℝ) 4).norm_image_sub_le_of_norm_hasDerivWithin_le (C := 0.0002) (x := -0.505) (fun y _ => ((daf y).fun_add ((hasDerivAt_id' y).const_mul 6.373)).hasDerivWithinAt) (fun y h => by
    --> h✝ : y✝ ∈ Set.Icc (-4) 4  ⊢ ‖-6.373 * aw y + 6.373 * 1‖ ≤ 2e-4
    have : 0.99997 ≤ aw y := le_inv_of_le_inv₀ (by positivity) (by nlinarith [h.1,h.2])
    refine abs_le.2 ⟨?_,?_⟩ <;> linarith [aw1 y]) (by norm_num) h
  --> this : ‖af y + 6.373 * y - (af (-0.505) + 6.373 * -0.505)‖ ≤ 2e-4 * ‖y - -0.505‖
  have k : ‖y- -0.505‖ ≤ 5 := by refine abs_le.2 ⟨?_,?_⟩ <;> linarith [h.1,h.2]
  grw [k] at this; rw [show af (-0.505) = 4 by simp [af]] at this
  --> this : ‖af y + 6.373 * y - (4 + 6.373 * -0.505)‖ ≤ 2e-4 * 5
  refine abs_le.2 ⟨?_,?_⟩ <;> linarith [abs_le.1 this]
end
section

def pe : List ℤ → ℝ → ℝ | [], _ => 0 | a::l, t => a+t*pe l t
def padd : List ℤ → List ℤ → List ℤ := fun k => List.rec (fun l => l) (fun a k r l => List.rec (a::k) (fun c l _ => Int.add a c::r l) l) k
def pmul : List ℤ → List ℤ → List ℤ | [], _ => [] | a::k, l => padd (l.map (Int.mul a)) (0::pmul k l)
def pup : ℕ → List ℤ → List ℤ | 0, l => l | n+1, l => pup n (padd l (0::l))
lemma pe_add (k l t) : pe (padd k l) t = pe k t+pe l t := by
  induction k generalizing l with
  | nil => simp [padd,pe]
  | cons a k i => cases l with
    | nil => simp [padd,pe]
    | cons c l => change pe ((a+c)::padd k l) t = _; simp [pe,i]; ring
lemma pe_mul (k l t) : pe (pmul k l) t = pe k t*pe l t := by
  have : ∀ a : ℤ, pe (l.map (Int.mul a)) t = a*pe l t := fun a => by induction l <;> simp [pe, *]; /-> a head✝ : ℤ;  tail_ih✝ : pe (List.map a.mul tail✝) t = ↑a * pe tail✝ t  ⊢ ↑a * ↑head✝ + t * (↑a * pe tail✝ t) = ↑a * (↑head✝ + t * pe tail✝ t) -/ ring
  induction k <;> simp [pmul,pe,pe_add, *]; /-> head✝ : ℤ;  tail_ih✝ : pe (pmul tail✝ l) t = pe tail✝ t * pe l t  ⊢ ↑head✝ * pe l t + t * (pe tail✝ t * pe l t) = (↑head✝ + t * pe tail✝ t) * pe l t -/ ring
lemma pe_up (n l t) : pe (pup n l) t = pe l t*(1+t)^n := by induction n generalizing l <;> simp [pup,pe,pe_add, *]; /-> a✝ : ∀ (l : List ℤ), pe (pup n✝ l) t = pe l t * (1 + t) ^ n✝  ⊢ (pe l t + t * pe l t) * (1 + t) ^ n✝ = pe l t * (1 + t) ^ (n✝ + 1) -/ ring
lemma pe0 {l t} (h : 0 ≤ t) (k : ∀ a ∈ l, 0 ≤ a) : 0 ≤ pe l t := by
  induction l with
  --> k : ∀ a ∈ [], 0 ≤ a  ⊢ 0 ≤ pe [] t
  | nil => rfl
  --> a : ℤ;  i : (∀ a ∈ l, 0 ≤ a) → 0 ≤ pe l t;  k : ∀ a_1 ∈ a :: l, 0 ≤ a_1  ⊢ 0 ≤ pe (a :: l) t
  | cons a l i => simp at k; have := i k.2; have := k.1; unfold pe; /-> k : 0 ≤ a ∧ ∀ a ∈ l, 0 ≤ a;  this✝ : 0 ≤ pe l t;  this : 0 ≤ a  ⊢ 0 ≤ ↑a + t * pe l t -/ positivity
inductive Ex | c (q : ℚ) | r | add (a b : Ex) | mul (a b : Ex) | pos (a : ℚ)
instance : Add Ex := ⟨.add⟩
instance : Mul Ex := ⟨.mul⟩
instance : Sub Ex := ⟨fun a c => a+.c (-1)*c⟩
def ev (x : ℝ) : Ex → ℝ | .c q => q | .r => x | .add a c => ev x a+ev x c | .mul a c => ev x a*ev x c | .pos a => max (a-x^2) 0
@[simp] lemma ev_add (x a c) : ev x (a+c) = ev x a+ev x c := rfl
@[simp] lemma ev_mul (x a c) : ev x (a*c) = ev x a*ev x c := rfl
@[simp] lemma ev_c (x a) : ev x (.c a) = a := rfl
@[simp] lemma ev_r (x) : ev x .r = x := rfl
@[simp] lemma ev_sub (x a c) : ev x (a-c) = ev x a-ev x c := by change ev x (a+.c (-1)*c) = _; /-> ⊢ ev x (a + Ex.c (-1) * c) = ev x a - ev x c -/ simp [sub_eq_add_neg]
structure Pl where
  p : List ℤ
  n : ℕ
  d : ℕ
def Pl.ok (p : Pl) (t v : ℝ) := 0 < p.d ∧ pe p.p t = v*(1+t)^p.n*p.d
def sc (a : ℕ) (l : List ℤ) := if a = 1 then l else l.map (Int.mul (Int.ofNat a))
lemma pe_sc (a l t) : pe (sc a l) t = a*pe l t := by
  unfold sc; split_ifs with h; simp [h]; clear h
  --> ⊢ pe (List.map (Int.ofNat a).mul l) t = ↑a * pe l t
  induction l with
  --> ⊢ pe (List.map (Int.ofNat a).mul []) t = ↑a * pe [] t
  | nil => simp [pe]
  --> c : ℤ;  i : pe (List.map (Int.ofNat a).mul l) t = ↑a * pe l t
  --> ⊢ pe (List.map (Int.ofNat a).mul (c :: l)) t = ↑a * pe (c :: l) t
  | cons c l i => simp only [List.map,pe,i]; simp; /-> ⊢ ↑a * ↑c + t * (↑a * pe l t) = ↑a * (↑c + t * pe l t) -/ ring
def frz {α : Type} (n : ℕ) (f : ℕ → α) : α := Nat.rec (f 0) (fun k _ => f (Nat.succ k)) n
@[simp] lemma frz_eq {α : Type} (n) (f : ℕ → α) : frz n f = f n := by cases n <;> rfl
def Pl.add : Pl → Pl → Pl | ⟨p,n,d⟩, ⟨q,m,e⟩ => frz (e/Nat.gcd d e) fun a => frz (d/Nat.gcd d e) fun c => ⟨padd (pup (m-n) (sc a p)) (pup (n-m) (sc c q)), n+(m-n), d*a⟩
def Pl.mul : Pl → Pl → Pl | ⟨p,n,d⟩, ⟨q,m,e⟩ => ⟨pmul p q,n+m,d*e⟩
def Pl.c (q : ℚ) : Pl := ⟨[q.num],0,q.den⟩
def Pl.r (l h : ℚ) : Pl := (Pl.mk [l.num] 1 l.den).add ⟨[0,h.num],1,h.den⟩
lemma Pl.ok.add {p q : Pl} {t v w} (h : p.ok t v) (k : q.ok t w) : (p.add q).ok t (v+w) := by
  obtain ⟨p,n,d⟩ := p; obtain ⟨q,m,e⟩ := q
  --> p : List ℤ;  n d : ℕ;  h : { p := p, n := n, d := d }.ok t v;  q : List ℤ;  m e : ℕ
  --> k : { p := q, n := m, d := e }.ok t w
  --> ⊢ ({ p := p, n := n, d := d }.add { p := q, n := m, d := e }).ok t (v + w)
  simp only [Pl.ok,Pl.add,frz_eq] at *
  --> h : 0 < d ∧ pe p t = v * (1 + t) ^ n * ↑d;  k : 0 < e ∧ pe q t = w * (1 + t) ^ m * ↑e
  --> ⊢ 0 < d * (e / d.gcd e) ∧ pe (padd (pup (m - n) (sc (e / d.gcd e) p)) (pup (n - m) (sc (d / d.gcd e) q))) t = (v + w) * (1 + t) ^ (n + (m - n)) * ↑(d * (e / d.gcd e))
  refine ⟨Nat.mul_pos h.1 (Nat.div_gcd_pos_of_pos_right _ k.1), ?_⟩
  --> ⊢ pe (padd (pup (m - n) (sc (e / d.gcd e) p)) (pup (n - m) (sc (d / d.gcd e) q))) t = (v + w) * (1 + t) ^ (n + (m - n)) * ↑(d * (e / d.gcd e))
  have a : d*(e/d.gcd e) = e*(d/d.gcd e) := by rw [← Nat.mul_div_assoc _ (Nat.gcd_dvd_right _ _),← Nat.mul_div_assoc _ (Nat.gcd_dvd_left _ _),mul_comm]
  generalize e/d.gcd e = x at *; generalize d/d.gcd e = y at *
  --> x y : ℕ;  a : d * x = e * y
  --> ⊢ pe (padd (pup (m - n) (sc x p)) (pup (n - m) (sc y q))) t = (v + w) * (1 + t) ^ (n + (m - n)) * ↑(d * x)
  have c : (1+t)^m*(1+t)^(n-m) = (1+t)^n*(1+t)^(m-n) := by simp only [← pow_add]; congr 1; /-> ⊢ m + (n - m) = n + (m - n) -/ omega
  simp only [pe_add,pe_up,pe_sc,h.2,k.2,pow_add]; rify at a; push_cast
  --> a : ↑d * ↑x = ↑e * ↑y
  --> ⊢ ↑x * (v * (1 + t) ^ n * ↑d) * (1 + t) ^ (m - n) + ↑y * (w * (1 + t) ^ m * ↑e) * (1 + t) ^ (n - m) = (v + w) * ((1 + t) ^ n * (1 + t) ^ (m - n)) * (↑d * ↑x)
  linear_combination w*e*y*c-w*(1+t)^n*(1+t)^(m-n)*a
lemma Pl.ok.mul {p q : Pl} {t v w} (h : p.ok t v) (k : q.ok t w) : (p.mul q).ok t (v*w) :=
  ⟨Nat.mul_pos h.1 k.1, by simp only [Pl.mul,pe_mul,h.2,k.2,pow_add]; push_cast; /-> ⊢ v * (1 + t) ^ p.n * ↑p.d * (w * (1 + t) ^ q.n * ↑q.d) = v * w * ((1 + t) ^ p.n * (1 + t) ^ q.n) * (↑p.d * ↑q.d) -/ ring⟩
lemma okc (q : ℚ) (t) : (Pl.c q).ok t q := ⟨q.pos, by simp [Pl.c,pe,Rat.cast_def]⟩
def tp (l h : ℚ) (E : Ex) : Option Pl := Ex.rec (fun q => some (.c q)) (some (.r l h))
  (fun _ _ a c => a.bind fun p => c.bind fun q => some (p.add q)) (fun _ _ a c => a.bind fun p => c.bind fun q => some (p.mul q))
  (fun a => if a ≤ l*l then some ⟨[],0,1⟩ else if h*h ≤ a then some ((Pl.c a).add (((Pl.c (-1)).mul (.r l h)).mul (.r l h))) else none) E
lemma tp_ok {l h : ℚ} {x t : ℝ} (t0 : 0 ≤ t) (l0 : (0:ℝ) ≤ l) (x0 : l ≤ x) (x1 : x ≤ h) (e : x*(1+t) = l+h*t) (E : Ex) : ∀ p, tp l h E = some p → p.ok t (ev x E) := by
  have r : (Pl.r l h).ok t x := by
    rw [show x = l/(1+t)+h*t/(1+t) by field_simp; /-> ⊢ x * (1 + t) = ↑l + t * ↑h -/ linarith]
    --> ⊢ (Pl.r l h).ok t (↑l / (1 + t) + ↑h * t / (1 + t))
    refine Pl.ok.add ⟨l.pos,?_⟩ ⟨h.pos,?_⟩ <;> simp [pe,Rat.cast_def] <;> field_simp
  induction E with
  --> q : ℚ  ⊢ ∀ (p : Pl), tp l h (Ex.c q) = some p → p.ok t (ev x (Ex.c q))
  | c q => rintro _ ⟨⟩; /-> ⊢ (Pl.c q).ok t (ev x (Ex.c q)) -/ exact okc _ _
  --> ⊢ ∀ (p : Pl), tp l h Ex.r = some p → p.ok t (ev x Ex.r)
  | r => rintro _ ⟨⟩; /-> ⊢ (Pl.r l h).ok t (ev x Ex.r) -/ exact r
  | add a c i j =>
    --> a c : Ex;  i : ∀ (p : Pl), tp l h a = some p → p.ok t (ev x a)
    --> j : ∀ (p : Pl), tp l h c = some p → p.ok t (ev x c)
    --> ⊢ ∀ (p : Pl), tp l h (a.add c) = some p → p.ok t (ev x (a.add c))
    simp only [tp,Option.bind_eq_some_iff,Option.some.injEq]; rintro _ ⟨p,hp,q,hq,rfl⟩; exact (i p hp).add (j q hq)
  | mul a c i j =>
    --> a c : Ex;  i : ∀ (p : Pl), tp l h a = some p → p.ok t (ev x a)
    --> j : ∀ (p : Pl), tp l h c = some p → p.ok t (ev x c)
    --> ⊢ ∀ (p : Pl), tp l h (a.mul c) = some p → p.ok t (ev x (a.mul c))
    simp only [tp,Option.bind_eq_some_iff,Option.some.injEq]; rintro _ ⟨p,hp,q,hq,rfl⟩; exact (i p hp).mul (j q hq)
  | pos a =>
    --> a : ℚ  ⊢ ∀ (p : Pl), tp l h (Ex.pos a) = some p → p.ok t (ev x (Ex.pos a))
    simp only [tp]; split_ifs with i j <;> rintro _ ⟨⟩
    --> i : a ≤ l * l  ⊢ { p := [], n := 0, d := 1 }.ok t (ev x (Ex.pos a))
    · rify at i; rw [ev,max_eq_right (by nlinarith)]; /-> i : ↑a ≤ ↑l * ↑l  ⊢ { p := [], n := 0, d := 1 }.ok t 0 -/ simp [pe,Pl.ok]
    --> i : ¬a ≤ l * l;  j : h * h ≤ a
    --> ⊢ ((Pl.c a).add (((Pl.c (-1)).mul (Pl.r l h)).mul (Pl.r l h))).ok t (ev x (Ex.pos a))
    · rify at j; rw [ev,max_eq_left (by nlinarith)]; convert (okc a t).add (((okc (-1) t).mul r).mul r) using 1; push_cast; /-> j : ↑h * ↑h ≤ ↑a  ⊢ ↑a - x ^ 2 = ↑a + -1 * x * x -/ ring
def ck (l h : ℚ) (E : Ex) : Bool := (tp l h E).any fun p => let L := pup (if p.n ≤ 7 then 13-p.n else if p.n ≤ 13 then 26-p.n else 39-p.n) p.1; 0 < L.headD 0 ∧ ∀ a ∈ L, 0 ≤ a
def Ps (E : Ex) (l h : ℚ) := ∀ x : ℝ, l ≤ x → x < h → 0 < ev x E
lemma Ps.of {l h E} (k : 0 ≤ l ∧ ck l h E = true) : Ps E l h := fun x x0 x1 => by
  --> ⊢ 0 < ev x E
  obtain ⟨l0,k⟩ := k
  --> l0 : 0 ≤ l;  k : ck l h E = true
  simp only [ck,Option.any_eq_true,decide_eq_true_eq] at k
  --> k : ∃ y, tp l h E = some y ∧ 0 < (pup (if y.n ≤ 7 then 13 - y.n else if y.n ≤ 13 then 26 - y.n else 39 - y.n) y.p).headD 0 ∧ ∀ a ∈ pup (if y.n ≤ 7 then 13 - y.n else if y.n ≤ 13 then 26 - y.n else 39 - y.n) y.p, 0 ≤ a
  obtain ⟨⟨p,n,w⟩,e,a,c⟩ := k
  --> p : List ℤ;  n w : ℕ;  e : tp l h E = some { p := p, n := n, d := w }
  --> a : 0 < (pup (if { p := p, n := n, d := w }.n ≤ 7 then 13 - { p := p, n := n, d := w }.n else if { p := p, n := n, d := w }.n ≤ 13 then 26 - { p := p, n := n, d := w }.n else 39 - { p := p, n := n, d := w }.n) { p := p, n := n, d := w }.p).headD 0
  --> c : ∀ a ∈ pup (if { p := p, n := n, d := w }.n ≤ 7 then 13 - { p := p, n := n, d := w }.n else if { p := p, n := n, d := w }.n ≤ 13 then 26 - { p := p, n := n, d := w }.n else 39 - { p := p, n := n, d := w }.n) { p := p, n := n, d := w }.p, 0 ≤ a
  have d := sub_pos.2 x1
  --> d : 0 < ↑h - x
  have t0 := div_nonneg (sub_nonneg.2 x0) d.le
  --> t0 : 0 ≤ (x - ↑l) / (↑h - x)
  have e := tp_ok t0 (by exact_mod_cast l0) x0 x1.le (by field_simp; ring) E _ e
  --> e : { p := p, n := n, d := w }.ok ((x - ↑l) / (↑h - x)) (ev x E)
  refine pos_of_mul_pos_left (pos_of_mul_pos_left (lt_of_lt_of_eq ?_ e.2) (by positivity)) (by positivity)
  --> ⊢ 0 < pe { p := p, n := n, d := w }.p ((x - ↑l) / (↑h - x))
  dsimp only at a c ⊢
  --> a : 0 < (pup (if n ≤ 7 then 13 - n else if n ≤ 13 then 26 - n else 39 - n) p).headD 0
  --> c : ∀ a ∈ pup (if n ≤ 7 then 13 - n else if n ≤ 13 then 26 - n else 39 - n) p, 0 ≤ a
  --> ⊢ 0 < pe p ((x - ↑l) / (↑h - x))
  generalize (if n ≤ 7 then 13-n else _) = j at a c
  --> j : ℕ;  a : 0 < (pup j p).headD 0;  c : ∀ a ∈ pup j p, 0 ≤ a
  refine pos_of_mul_pos_left (lt_of_lt_of_eq ?_ (pe_up j _ _)) (by positivity)
  --> ⊢ 0 < pe (pup j p) ((x - ↑l) / (↑h - x))
  generalize pup j p = L at a c
  --> L : List ℤ;  a : 0 < L.headD 0;  c : ∀ a ∈ L, 0 ≤ a  ⊢ 0 < pe L ((x - ↑l) / (↑h - x))
  cases L <;> simp at a c
  --> head✝ : ℤ;  a : 0 < head✝;  c : 0 ≤ head✝ ∧ ∀ a ∈ tail✝, 0 ≤ a
  --> ⊢ 0 < pe (head✝ :: tail✝) ((x - ↑l) / (↑h - x))
  have := pe0 t0 c.2; dsimp only [pe]; /-> this : 0 ≤ pe tail✝ ((x - ↑l) / (↑h - x))  ⊢ 0 < ↑head✝ + (x - ↑l) / (↑h - x) * pe tail✝ ((x - ↑l) / (↑h - x)) -/ positivity
lemma Ps.tr {E l m h} (a : Ps E l m) (c : Ps E m h) : Ps E l h := fun x i j => (lt_or_ge x m).elim (a x i) (c x · j)
abbrev Sp := List (ℚ × ℚ)
def sp (n : ℕ) : Sp → ℝ → ℝ | [], _ => 0 | p::l, s => p.2*max (p.1-s) 0^n+sp n l s
def Ex.pw (E : Ex) : ℕ → Ex | 0 => .c 1 | n+1 => E*E.pw n
def se (n : ℕ) : Sp → Ex | [] => .c 0 | p::l => .c p.2*(Ex.pos p.1).pw n+se n l
@[simp] lemma ev_se (n l x) : ev x (se n l) = sp n l (x^2) := by
  have : ∀ E : Ex, ev x (E.pw n) = ev x E^n := fun E => by induction n <;> simp [Ex.pw,pow_succ', *]
  induction l <;> simp [se,sp,ev, *]
lemma dpos (n : ℕ) (x : ℝ) : HasDerivAt (fun x : ℝ => max x 0^(n+2)) ((n+2)*max x 0^(n+1)) x := …  -- left out, as it's much like another proof
lemma dsp (n l s) : HasDerivAt (sp (n+2) l) (-(n+2)*sp (n+1) l s) s := by
  induction l with
  --> ⊢ HasDerivAt (sp (n + 2) []) (-(↑n + 2) * sp (n + 1) [] s) s
  | nil => exact (hasDerivAt_const s (0:ℝ)).congr_deriv (by simp [sp])
  --> p : ℚ × ℚ;  l : List (ℚ × ℚ);  i : HasDerivAt (sp (n + 2) l) (-(↑n + 2) * sp (n + 1) l s) s
  --> ⊢ HasDerivAt (sp (n + 2) (p :: l)) (-(↑n + 2) * sp (n + 1) (p :: l) s) s
  | cons p l i => exact ((((dpos n _).comp s ((hasDerivAt_id' s).const_sub (p.1:ℝ))).const_mul (p.2:ℝ)).fun_add i).congr_deriv (by simp [sp]; /-> ⊢ -(↑p.2 * ((↑n + 2) * max (↑p.1 - s) 0 ^ (n + 1))) + (-2 + -↑n) * sp (n + 1) l s = (-2 + -↑n) * (↑p.2 * max (↑p.1 - s) 0 ^ (n + 1) + sp (n + 1) l s) -/ ring)
lemma csp (n : ℕ) (l) : ContDiff ℝ n (sp (n+1) l) := by
  induction n with
  --> ⊢ ContDiff ℝ (↑0) (sp (0 + 1) l)
  | zero => refine contDiff_zero.2 ?_; /-> ⊢ Continuous (sp (0 + 1) l) -/ induction l <;> simp only [sp] <;> fun_prop
  | succ n i =>
    --> i : ContDiff ℝ (↑n) (sp (n + 1) l)  ⊢ ContDiff ℝ (↑(n + 1)) (sp (n + 1 + 1) l)
    push_cast; refine contDiff_succ_iff_deriv.2 ⟨fun s => (dsp n l s).differentiableAt, by simp, ?_⟩
    --> ⊢ ContDiff ℝ (↑n) (deriv (sp (n + 1 + 1) l))
    rw [funext fun s => (dsp n l s).deriv]; /-> ⊢ ContDiff ℝ ↑n fun s => -(↑n + 2) * sp (n + 1) l s -/ exact contDiff_const.mul i
lemma spz (n) {l : Sp} {R : ℚ} {s : ℝ} (h : ∀ p ∈ l, p.1 ≤ R^2) (k : (R:ℝ)^2 ≤ s) : sp (n+1) l s = 0 := by
  induction l with
  --> h : ∀ p ∈ [], p.1 ≤ R ^ 2  ⊢ sp (n + 1) [] s = 0
  | nil => rfl
  --> p : ℚ × ℚ;  l : List (ℚ × ℚ);  i : (∀ p ∈ l, p.1 ≤ R ^ 2) → sp (n + 1) l s = 0
  --> h : ∀ p_1 ∈ p :: l, p_1.1 ≤ R ^ 2  ⊢ sp (n + 1) (p :: l) s = 0
  | cons p l i => rw [List.forall_mem_cons] at h; have := h.1; rify at this; /-> h : p.1 ≤ R ^ 2 ∧ ∀ x ∈ l, x.1 ≤ R ^ 2;  this : ↑p.1 ≤ ↑R ^ 2 -/ simp [sp,i h.2,this.trans k]
end
section

def lG : Fin 3 → Sp := ![[(0.000016,3492127154633642.00000),(0.000121,11571175528334.97070),(0.000361,245300534131.60361),(0.000841,15890705… (a table of numbers)
def lK : Fin 3 → Sp := ![[(0.000016,524822646535.61517),(0.000121,6403665771.99033),(0.000361,303759426.07845),(0.000841,26357380.24008),(0.… (a table of numbers)
def l0 : Fin 3 → Sp := ![[(0.000016,-1330805971.19759),(0.000121,-125445705.23957),(0.000361,-20438384.17529),(0.000841,-4633012.46856),(0.0… (a table of numbers)
def l1 : Fin 3 → Sp := ![[(0.000016,-2500270589.29975),(0.000121,-168141.95423),(0.000361,-697097.26522),(0.000841,-1342213.93450),(0.001521… (a table of numbers)
def l2 : Fin 3 → Sp := ![[(0.000016,-2582240701.02747),(0.000121,-7596423.94222),(0.000361,-675211.62949),(0.000841,1459857.85212),(0.001521… (a table of numbers)
def Rq : Fin 3 → ℚ := ![1.01, 0.738, 0.8]
def rc : ℚ := 0.415
def Cc : ℚ := 4709.11
def x0 : ℚ := 181.44870
def Lq : ℚ := 77.10451
def Zq : Fin 3 → ℚ := ![6,5,1]
def Fq : Fin 3 → ℚ := ![19.01,22.01,36]
def res : Fin 3 → ℚ := ![0.003,0.003,9.4]
def dq : Fin 3 → Fin 3 → ℚ := ![![0,1.748,2.6],![1.748,0,4.3],![2.6,4.3,0]]
open Ex in
def eS : Ex := r*r
def eW (A B : Fin 3) : Ex := .c (1/dq A B)+.r*.c (1/dq A B^2)+eS*.c (1/dq A B^2/(dq A B-Rq A))
def eG (A : Fin 3) := se 3 (lG A)
def eX (A : Fin 3) := .c x0+se 2 (lK A)
def eJ (A : Fin 3) := eG A-.c 6*eS*se 2 (lG A)
def eO (A B : Fin 3) := .c (Zq B)*eW A B*(eX A+(.c (Fq B)+.r*eG A)*eW A B)
def eT : Ex := .c 0.05+.c 0.75*.r
def e1 (A : Fin 3) (t : ℚ) := eJ A+eX A*.c (1/2)-.c (12+35.22*t)
def e3 (A : Fin 3) (t : ℚ) := eG A+eX A*.c (1/2)-.c (12+35.22*(1-t))
def eH (A : Fin 3) (n : ℕ) (t : ℚ) := se n (l0 A)+.c t*(se n (l1 A)+se n (l2 A))
def eB (A : Fin 3) (t : ℚ) := eS*(.c (-15/2)*se 2 (lG A)+.c 6*eS*se 1 (lG A)-se 1 (lK A))+eH A 2 t
def eP (A : Fin 3) (t : ℚ) := eS*(.c Cc-eO A (A+1)-eO A (A+2)-.c 4*eH A 1 t)-.c (Zq A)*(.c (Zq A/2*(1+t)+3*(1-t/2)+res A)+.c (12-Zq A)*eT*(.c 0.2+.c 1.125*eT)+.r*(eG A+eX A))+eH A 2 t+.c (1-3*t)*se 2 (l2 A)
def eM (A : Fin 3) (t : ℚ) := e3 A t*e1 A t-.c (17.61^2)
def eD (A : Fin 3) (t : ℚ) := eM A t*eP A t-eB A t*(e3 A t*eB A t+.c 17.61*se 2 (l2 A))-e1 A t*(.c (1/4)*se 2 (l2 A)*se 2 (l2 A))
def eL (A : Fin 3) : List Ex := [e3 A 0,e3 A 1,eM A 0,eM A 1,eD A 0,eD A 1,eG A,eX A,eJ A+.c Lq]
set_option Elab.async false
def PL (L : List Ex) (l h : ℚ) := ∀ E ∈ L, Ps E l h
lemma PL.of {l h} {L : List Ex} (k : 0 ≤ l ∧ L.all (ck l h) = true) : PL L l h := fun E i => .of ⟨k.1, List.all_eq_true.1 k.2 E i⟩
lemma PL.tr {L l m h} (a : PL L l m) (c : PL L m h) : PL L l h := fun E i => (a E i).tr (c E i)
lemma ca0_0 : PL (eL 0) 0 0.004 := .of (by decide +kernel)
lemma ca0_1 : PL (eL 0) 0.004 0.011 := .of (by decide +kernel)

-- Left out here: 54 repetitive declarations (ca0_2, ca0_3, ca0_4, …, ca0_55).
lemma ca0 : PL (eL 0) 0 1.01 := ca0_0.tr <| ca0_1.tr <| ca0_2.tr <| ca0_3.tr <| ca0_4.tr <| ca0_5.tr <| ca0_6.tr <| ca0_7.tr <| ca0_8.tr <| ca0_9.tr <| ca0_10.tr <| ca0_11.tr <| ca0_12.tr <| ca0_13.tr <| ca0_14.tr <| ca0_15.tr <| ca0_16.tr <| ca0_17.tr <| ca0_18.tr <| ca0_19.tr <| ca0_20.tr <| ca0_21.tr <| ca0_22.tr <| ca0_23.tr <| ca0_24.tr <| ca0_25.tr <| ca0_26.tr <| ca0_27.tr <| ca0_28.tr <| ca0_29.tr <| ca0_30.tr <| ca0_31.tr <| ca0_32.tr <| ca0_33.tr <| ca0_34.tr <| ca0_35.tr <| ca0_36.tr <| ca0_37.tr <| ca0_38.tr <| ca0_39.tr <| ca0_40.tr <| ca0_41.tr <| ca0_42.tr <| ca0_43.tr <| ca0_44.tr <| ca0_45.tr <| ca0_46.tr <| ca0_47.tr <| ca0_48.tr <| ca0_49.tr <| ca0_50.tr <| ca0_51.tr <| ca0_52.tr <| ca0_53.tr <| ca0_54.tr <| ca0_55
lemma cb0_0 : PL [eX 0-.c (Lq+25.6)] 0.415 0.435 := .of (by decide +kernel)

-- Left out here: 26 repetitive declarations (cb0_1, cb0_2, cb0_3, …, cb0_26).
lemma cb0 : PL [eX 0-.c (Lq+25.6)] 0.415 1.01 := cb0_0.tr <| cb0_1.tr <| cb0_2.tr <| cb0_3.tr <| cb0_4.tr <| cb0_5.tr <| cb0_6.tr <| cb0_7.tr <| cb0_8.tr <| cb0_9.tr <| cb0_10.tr <| cb0_11.tr <| cb0_12.tr <| cb0_13.tr <| cb0_14.tr <| cb0_15.tr <| cb0_16.tr <| cb0_17.tr <| cb0_18.tr <| cb0_19.tr <| cb0_20.tr <| cb0_21.tr <| cb0_22.tr <| cb0_23.tr <| cb0_24.tr <| cb0_25.tr <| cb0_26

-- Left out here: 37 repetitive declarations (ca1_0, ca1_1, ca1_2, …, ca1_36).
lemma ca1 : PL (eL 1) 0 0.738 := ca1_0.tr <| ca1_1.tr <| ca1_2.tr <| ca1_3.tr <| ca1_4.tr <| ca1_5.tr <| ca1_6.tr <| ca1_7.tr <| ca1_8.tr <| ca1_9.tr <| ca1_10.tr <| ca1_11.tr <| ca1_12.tr <| ca1_13.tr <| ca1_14.tr <| ca1_15.tr <| ca1_16.tr <| ca1_17.tr <| ca1_18.tr <| ca1_19.tr <| ca1_20.tr <| ca1_21.tr <| ca1_22.tr <| ca1_23.tr <| ca1_24.tr <| ca1_25.tr <| ca1_26.tr <| ca1_27.tr <| ca1_28.tr <| ca1_29.tr <| ca1_30.tr <| ca1_31.tr <| ca1_32.tr <| ca1_33.tr <| ca1_34.tr <| ca1_35.tr <| ca1_36

-- Left out here: 37 repetitive declarations (cb1_0, cb1_1, cb1_2, …, cb1_36).
lemma cb1 : PL [eX 1-.c (Lq+25.6)] 0 0.738 := cb1_0.tr <| cb1_1.tr <| cb1_2.tr <| cb1_3.tr <| cb1_4.tr <| cb1_5.tr <| cb1_6.tr <| cb1_7.tr <| cb1_8.tr <| cb1_9.tr <| cb1_10.tr <| cb1_11.tr <| cb1_12.tr <| cb1_13.tr <| cb1_14.tr <| cb1_15.tr <| cb1_16.tr <| cb1_17.tr <| cb1_18.tr <| cb1_19.tr <| cb1_20.tr <| cb1_21.tr <| cb1_22.tr <| cb1_23.tr <| cb1_24.tr <| cb1_25.tr <| cb1_26.tr <| cb1_27.tr <| cb1_28.tr <| cb1_29.tr <| cb1_30.tr <| cb1_31.tr <| cb1_32.tr <| cb1_33.tr <| cb1_34.tr <| cb1_35.tr <| cb1_36
lemma ca2_0 : PL (eL 2) 0 0.071 := .of (by decide +kernel)
lemma ca2_1 : PL (eL 2) 0.071 0.182 := .of (by decide +kernel)
lemma ca2_2 : PL (eL 2) 0.182 0.314 := .of (by decide +kernel)
lemma ca2_3 : PL (eL 2) 0.314 0.463 := .of (by decide +kernel)
lemma ca2_4 : PL (eL 2) 0.463 0.625 := .of (by decide +kernel)
lemma ca2_5 : PL (eL 2) 0.625 0.8 := .of (by decide +kernel)
lemma ca2 : PL (eL 2) 0 0.8 := ca2_0.tr <| ca2_1.tr <| ca2_2.tr <| ca2_3.tr <| ca2_4.tr <| ca2_5
lemma cb2_0 : PL [eX 2-.c (Lq+25.6)] 0 0.071 := .of (by decide +kernel)
lemma cb2_1 : PL [eX 2-.c (Lq+25.6)] 0.071 0.182 := .of (by decide +kernel)
lemma cb2_2 : PL [eX 2-.c (Lq+25.6)] 0.182 0.314 := .of (by decide +kernel)
lemma cb2_3 : PL [eX 2-.c (Lq+25.6)] 0.314 0.463 := .of (by decide +kernel)
lemma cb2_4 : PL [eX 2-.c (Lq+25.6)] 0.463 0.625 := .of (by decide +kernel)
lemma cb2_5 : PL [eX 2-.c (Lq+25.6)] 0.625 0.8 := .of (by decide +kernel)
lemma cb2 : PL [eX 2-.c (Lq+25.6)] 0 0.8 := cb2_0.tr <| cb2_1.tr <| cb2_2.tr <| cb2_3.tr <| cb2_4.tr <| cb2_5
lemma ccr_0 : PL [eG 0-.c 25.6,eJ 0-.c 25.6] 0 0.004 := .of (by decide +kernel)
lemma ccr_1 : PL [eG 0-.c 25.6,eJ 0-.c 25.6] 0.004 0.011 := .of (by decide +kernel)

-- Left out here: 27 repetitive declarations (ccr_2, ccr_3, ccr_4, …, ccr_28).
lemma ccr : PL [eG 0-.c 25.6,eJ 0-.c 25.6] 0 0.415 := ccr_0.tr <| ccr_1.tr <| ccr_2.tr <| ccr_3.tr <| ccr_4.tr <| ccr_5.tr <| ccr_6.tr <| ccr_7.tr <| ccr_8.tr <| ccr_9.tr <| ccr_10.tr <| ccr_11.tr <| ccr_12.tr <| ccr_13.tr <| ccr_14.tr <| ccr_15.tr <| ccr_16.tr <| ccr_17.tr <| ccr_18.tr <| ccr_19.tr <| ccr_20.tr <| ccr_21.tr <| ccr_22.tr <| ccr_23.tr <| ccr_24.tr <| ccr_25.tr <| ccr_26.tr <| ccr_27.tr <| ccr_28
lemma ca : ∀ A, PL (eL A) 0 (Rq A) | 0 => ca0 | 1 => ca1 | 2 => ca2
lemma cb : ∀ A, PL [eX A-.c (Lq+25.6)] (if A = 0 then rc else 0) (Rq A) | 0 => cb0 | 1 => cb1 | 2 => cb2
end
section

def fs (n : ℕ) (l : Sp) (d : Space) := sp n l (S d)
@[fun_prop] lemma fs1 (l) : ContDiff ℝ 1 (fs 2 l) := (csp 1 l).comp sm_S.c1
lemma fs2 (l) : ContDiff ℝ 2 (fs 3 l) := (csp 2 l).comp sm_S.c2
@[fun_prop] lemma fd2 (l) : Differentiable ℝ (fs 2 l) := (fs1 l).differentiable (by simp)
@[fun_prop] lemma fd3 (l) : Differentiable ℝ (fs 3 l) := (fs2 l).differentiable (by simp)
lemma Df2 (l v) : D v (fs 2 l) = fun d => -4*fs 1 l d*dot v d := funext fun d => (D_ch sm_S.df (dsp 0 l _)).trans (by simp [D_S,fs]; /-> ⊢ 2 * sp 1 l (S d) * (2 * dot v d) = 4 * sp 1 l (S d) * dot v d -/ ring)
lemma Df3 (l v) : D v (fs 3 l) = fun d => -6*fs 2 l d*dot v d := funext fun d => (D_ch sm_S.df (dsp 1 l _)).trans (by simp [D_S,fs]; ring)
lemma R0 (A) : (0:ℝ) < Rq A := by exact_mod_cast (by decide +kernel : ∀ A, 0 < Rq A) A
lemma fz {A d} (h : (Rq A:ℝ) ≤ ‖d‖) (n) : fs (n+1) (lG A) d = 0 ∧ fs (n+1) (lK A) d = 0 ∧ fs (n+1) (l0 A) d = 0 ∧ fs (n+1) (l1 A) d = 0 ∧ fs (n+1) (l2 A) d = 0 := by
  have k : (Rq A:ℝ)^2 ≤ S d := S_eq d ▸ pow_le_pow_left₀ (R0 A).le h 2
  refine ⟨?_,?_,?_,?_,?_⟩ <;> refine spz n ?_ k <;> clear h k <;> revert A <;> decide +kernel
lemma bnd {F : Type} [NormedAddCommGroup F] {g : Space → F} (A) (c : Continuous g) (h : ∀ d, (Rq A:ℝ) ≤ ‖d‖ → g d = 0) : ∃ M, ∀ d, ‖g d‖ ≤ M :=
  c.bounded_above_of_compact_support (HasCompactSupport.intro (isCompact_closedBall 0 (Rq A)) fun d k => h d (le_of_lt (by simpa using k)))
def Yb (A : Fin 3) (d : Space) := fs 3 (lG A) d•d
lemma Ybc (A) : ContDiff ℝ 2 (Yb A) := (fs2 _).smul contDiff_id
def JB (A : Fin 3) (d v : Space) := fs 3 (lG A) d*S v-6*fs 2 (lG A) d*dot v d^2
lemma JYb (A d v) : Jc (Yb A) d v = JB A d v := by dd [Jc,Yb,JB,co_smul,Df3,D_co]; cc; ring
def HS (l : Sp) (j : ℕ) (k : Fin 3) (d p : Space) (f : ℝ) := s1 j k d ‖d‖⁻¹*(fs 2 l d*f^2)+s0 j k d ‖d‖⁻¹*(-4*fs 1 l d*co k d*f^2+2*fs 2 l d*f*co k p)
def pv (i : Fin 6) (f : X → ℝ) (x : X) := (c1 i 0).p f x
lemma pv_eq (i c) : (c1 i c).p = pv i := rfl
@[simp] lemma co_pv (i f x k) : co k (pv i f x) = D (e i k) f x := Ch.cop _ _ _ _
lemma Sq.hs (P : Sq) (i c l j) (h : j = 0 ∨ j = 2) (k) : Ng fun n m x => HS l j k (x i-c) (pv i (P.f n) x) (P.f n x) := ngN fun n m => by
  --> ⊢ Nl fun x => HS l j k (x i - c) (pv i (P.f n) x) (P.f n x)
  have := P.c n
  --> this : CS (P.f n)
  refine ((c1 i c).sing j h k (f := fun x => fs 2 l ((c1 i c).l x)*P.f n x^2) (by fun_prop) (by cs)).cg fun x => ?_
  --> x : X
  --> ⊢ … = (c1 i c).n * (s1 j k ((c1 i c).l x) ‖(c1 i c).l x‖⁻¹ * (fs 2 l ((c1 i c).l x) * P.f n x ^ 2)) + s0 j k ((c1 i c).l x) ‖(c1 i c).l x‖⁻¹ * D ((c1 i c).v k) (fun x => fs 2 l ((c1 i c).l x) * P.f n x ^ 2) x
  dd [(c1 i c).Dv (fs 2 l),Df2,dot_b]; simp only [HS,c1l,c1_n,co_pv,show (c1 i c).v = e i from rfl]; push_cast; ring
def Bq (A : Fin 3) (d p : Space) (f : ℝ) := JB A d p+(-15*fs 2 (lG A) d+12*S d*fs 1 (lG A) d)*dot p d*f+∑ k, HS (l0 A) 0 k d p f+∑ k, HS (l1 A) 2 k d p f+HS (l2 A) 0 1 d p f
lemma Sq.ball (P : Sq) (i A) : Ng fun n m x => Bq A (x i-RR A) (pv i (P.f n) x) (P.f n x)-dot (Yb A (x i-RR A)) (pv i (Wm m) x)*P.f n x^2 := by
  have d : dv (Yb A) = fun d => 3*fs 3 (lG A) d-6*S d*fs 2 (lG A) d := by ext; dd [dv,Yb,co_smul,Df3,D_co]; cc; /-> x✝ : Space  ⊢ -6 * fs 2 (lG A) x✝ * (1 * co 0 x✝ + 0 * co 1 x✝ + 0 * co 2 x✝) * co 0 x✝ + fs 3 (lG A) x✝ * 1 + (-6 * fs 2 (lG A) x✝ * (0 * co 0 x✝ + 1 * co 1 x✝ + 0 * co 2 x✝) * co 1 x✝ + fs 3 (lG A) x✝ * 1) + (-6 * fs 2 (lG A) x✝ * (0 * co 0 x✝ + 0 * co 1 x✝ + 1 * co 2 x✝) * co 2 x✝ + fs 3 (lG A) x✝ * 1) = 3 * fs 3 (lG A) x✝ - 6 * (co 0 x✝ ^ 2 + co 1 x✝ ^ 2 + co 2 x✝ ^ 2) * fs 2 (lG A) x✝ -/ ring
  obtain ⟨M,hM⟩ := bnd A (Ybc A).continuous fun d h => by simp [Yb,fz h]
  --> M : ℝ;  hM : ∀ (d : Space), ‖Yb A d‖ ≤ M
  obtain ⟨N,hN⟩ := bnd (g := dv (Yb A)) A (by rw [d]; exact Differentiable.continuous (𝕜 := ℝ) (by fun_prop)) fun z h => by simp [d,fz h]
  --> N : ℝ;  hN : ∀ (d : Space), ‖dv (Yb A) d‖ ≤ N
  refine ((((P.hyp (c1 i (RR A)) (fun _ => Yb A) (fun _ => Ybc A) (fun k _ d => (co_le _ _).trans (hM d)) (N := N) fun m d => (hN d).trans (le_mul_of_one_le_right ((norm_nonneg _).trans (hN d)) (by linarith [u0 m d]))).add (.sum (P.hs i (RR A) (l0 A) 0 (by simp)))).add (.sum (P.hs i (RR A) (l1 A) 2 (by simp)))).add (P.hs i (RR A) (l2 A) 0 (by simp) 1)).le fun n m x => ?_
  --> n m : ℕ;  x : X
  --> ⊢ … ≤ Jc (Yb A) ((c1 i (RR A)).l x) ((c1 i (RR A)).p (P.f n) x) + (c1 i (RR A)).n / 2 * D ((c1 i (RR A)).p (P.f n) x) (dv (Yb A)) ((c1 i (RR A)).l x) * P.f n x - dot (Yb A ((c1 i (RR A)).l x)) ((c1 i (RR A)).p (Wm m) x) * P.f n x ^ 2 + ∑ i_1, HS (l0 A) 0 i_1 (x i - RR A) (pv i (P.f n) x) (P.f n x) + ∑ i_1, HS (l1 A) 2 i_1 (x i - RR A) (pv i (P.f n) x) (P.f n x) + HS (l2 A) 0 1 (x i - RR A) (pv i (P.f n) x) (P.f n x)
  dd [JYb,d,Df2,Df3,D_S,Bq,c1l,c1_n,pv_eq]; linarith
lemma dRR (A B) : (dq A B:ℝ) ≤ ‖RR A-RR B‖ := le_of_sq_le_sq (by rw [← S_eq]; fin_cases A <;> fin_cases B <;> simp [dq,S,RR,co] <;> norm_num) (norm_nonneg _)
lemma dR {A B} (h : B ≠ A) : (Rq A:ℝ)+Rq B ≤ dq A B := by exact_mod_cast (by decide +kernel : ∀ A B, B ≠ A → Rq A+Rq B ≤ dq A B) A B h
lemma tri (A B) (z : Space) : dq A B-‖z-RR A‖ ≤ ‖z-RR B‖ := by linarith [dRR A B, norm_sub_le_norm_sub_add_norm_sub (RR A) z (RR B), norm_sub_rev z (RR A)]
lemma far {A B z} (h : ‖z-RR A‖ < Rq A) (k : B ≠ A) : (Rq B:ℝ) ≤ ‖z-RR B‖ := by linarith [tri A B z, dR k]
lemma sone {F : Type} [AddCommMonoid F] {A z} (h : ‖z-RR A‖ < Rq A) (g : Fin 3 → F) (k : ∀ B, (Rq B:ℝ) ≤ ‖z-RR B‖ → g B = 0) : ∑ B, g B = g A := Fintype.sum_eq_single A fun B n => k B (far h n)
lemma cas (z : Space) : (∃ A, ‖z-RR A‖ < Rq A) ∨ ∀ A, (Rq A:ℝ) ≤ ‖z-RR A‖ := by simpa using em (∃ A, ‖z-RR A‖ < Rq A)
def chi (z : Space) : ℝ := x0+∑ A, fs 2 (lK A) (z-RR A)
lemma chi_in {A z} (h : ‖z-RR A‖ < Rq A) : chi z = x0+fs 2 (lK A) (z-RR A) := by rw [chi,sone h _ fun B k => (fz k 1).2.1]
lemma spf (n l d) : sp n l (‖d‖^2) = fs n l d := by rw [fs,S_eq]
lemma ca' {A d} (h : ‖d‖ < Rq A) : 0 ≤ fs 3 (lG A) d ∧ 0 ≤ x0+fs 2 (lK A) d ∧ -Lq ≤ fs 3 (lG A) d-6*S d*fs 2 (lG A) d := by
  have k := fun E i => ca A E i ‖d‖ (by simp) h
  --> k : ∀ E ∈ eL A, 0 < ev ‖d‖ E
  have a := k (eG A) (by simp [eL]); have c := k (eX A) (by simp [eL]); have e := k (eJ A+.c Lq) (by simp [eL])
  --> a : 0 < ev ‖d‖ (eG A);  c : 0 < ev ‖d‖ (eX A);  e : 0 < ev ‖d‖ (eJ A + Ex.c Lq)
  simp [eG,eX,eJ,eS,spf] at a c e; rw [S_eq]; /-> a : 0 < fs 3 (lG A) d;  c : 0 < ↑x0 + fs 2 (lK A) d;  e : 0 < fs 3 (lG A) d - 6 * (‖d‖ * ‖d‖) * fs 2 (lG A) d + ↑Lq  ⊢ 0 ≤ fs 3 (lG A) d ∧ 0 ≤ ↑x0 + fs 2 (lK A) d ∧ -↑Lq ≤ fs 3 (lG A) d - 6 * ‖d‖ ^ 2 * fs 2 (lG A) d -/ exact ⟨a.le,c.le,by linarith⟩
lemma L0 : (0:ℝ) ≤ Lq ∧ (Lq:ℝ)+25.6 ≤ x0 ∧ (95:ℝ) ≤ x0 := by norm_num [Lq,x0]
lemma chi0 (z) : 0 ≤ chi z := by
  rcases cas z with ⟨A,h⟩|h
  --> A : Fin 3;  h : ‖z - RR A‖ < ↑(Rq A)
  · rw [chi_in h]; /-> ⊢ 0 ≤ ↑x0 + fs 2 (lK A) (z - RR A) -/ exact (ca' h).2.1
  --> h : ∀ (A : Fin 3), ↑(Rq A) ≤ ‖z - RR A‖
  · simp only [chi,fz (h _),Finset.sum_const_zero]; /-> ⊢ 0 ≤ ↑x0 + 0 -/ linarith [L0]
lemma chi1 {z} (k : rc ≤ ‖z-RR 0‖) : Lq+25.6 ≤ chi z := by
  rcases cas z with ⟨A,h⟩|h
  --> A : Fin 3;  h : ‖z - RR A‖ < ↑(Rq A)
  · have := cb A _ (List.mem_singleton_self _) _ (by split_ifs with e; rwa [e]; simp) h
    --> this : 0 < ev ‖z - RR A‖ (eX A - Ex.c (Lq + 25.6))
    simp [eX,spf] at this; rw [chi_in h]; /-> this : ↑Lq + 25.6 < ↑x0 + fs 2 (lK A) (z - RR A)  ⊢ ↑Lq + 25.6 ≤ ↑x0 + fs 2 (lK A) (z - RR A) -/ linarith
  --> h : ∀ (A : Fin 3), ↑(Rq A) ≤ ‖z - RR A‖
  · simp only [chi,fz (h _),Finset.sum_const_zero]; /-> ⊢ ↑Lq + 25.6 ≤ ↑x0 + 0 -/ linarith [L0]
lemma Dsh {g : Space → ℝ} (h : Differentiable ℝ g) (c v) : D v (fun z => g (z-c)) = fun z => D v g (z-c) := D_aff (ContinuousLinearMap.id ℝ _) c v h
lemma Dchi (v z) : D v chi z = ∑ A, -4*fs 1 (lK A) (z-RR A)*dot v (z-RR A) := by unfold chi; /-> ⊢ D v (fun z => ↑x0 + ∑ A, fs 2 (lK A) (z - RR A)) z = ∑ A, -4 * fs 1 (lK A) (z - RR A) * dot v (z - RR A) -/ dd [Dsh (fd2 _),Df2]
lemma chib : ∃ M, ∀ z, chi z ≤ M := by
  choose M h using fun A => bnd A (fs1 (lK A)).continuous fun d h => (fz h 1).2.1
  --> M : Fin 3 → ℝ;  h : ∀ (A : Fin 3) (d : Space), ‖fs 2 (lK A) d‖ ≤ M A
  exact ⟨x0+∑ A, M A, fun z => by unfold chi; gcongr; /-> z : Space;  A : Fin 3;  a✝ : A ∈ Finset.univ  ⊢ fs 2 (lK A) (z - RR A) ≤ M A -/ exact (le_abs_self _).trans (h _ _)⟩
def YB (z : Space) := ∑ A, Yb A (z-RR A)
lemma co_sum {n} (k) (g : Fin n → Space) : co k (∑ i, g i) = ∑ i, co k (g i) := by simp [co]
lemma JYB (z v) : Jc YB z v = ∑ A, JB A (z-RR A) v := by
  have h := fun A k => (sm_co k).df.fun_comp ((Ybc A).differentiable (by simp))
  --> h : ∀ (A k : Fin 3), Differentiable ℝ fun x => co k (Yb A x)
  simp only [← JYb,Jc,YB,co_sum]; rw [Finset.sum_comm]; congr 1; ext k
  --> k : Fin 3
  --> ⊢ co k v * D v (fun d => ∑ i, co k (Yb i (d - RR i))) z = ∑ x, co k v * D v (fun d => co k (Yb x d)) (z - RR x)
  rw [D_sum _ fun A => (h A k).fun_comp (differentiable_fun_id.sub_const _), Finset.mul_sum]; /-> ⊢ ∑ i, co k v * D v (fun x => co k (Yb i (x - RR i))) z = ∑ x, co k v * D v (fun d => co k (Yb x d)) (z - RR x) -/ simp only [fun A => Dsh (h A k)]
lemma JBl {A d c} (h : c ≤ fs 3 (lG A) d) (k : c ≤ fs 3 (lG A) d-6*S d*fs 2 (lG A) d) (v) : c*S v ≤ JB A d v := by
  unfold JB; rcases le_total 0 (fs 2 (lG A) d) with l|l
  --> l : 0 ≤ fs 2 (lG A) d  ⊢ c * S v ≤ fs 3 (lG A) d * S v - 6 * fs 2 (lG A) d * dot v d ^ 2
  · have := S0 v; grw [dot_sq,k]; /-> this : 0 ≤ S v  ⊢ (fs 3 (lG A) d - 6 * S d * fs 2 (lG A) d) * S v ≤ fs 3 (lG A) d * S v - 6 * fs 2 (lG A) d * (S v * S d) -/ linarith
  --> l : fs 2 (lG A) d ≤ 0  ⊢ c * S v ≤ fs 3 (lG A) d * S v - 6 * fs 2 (lG A) d * dot v d ^ 2
  · nlinarith [S0 v, sq_nonneg (dot v d)]
lemma YBm (x y) : (25.6-chi x-chi y)*S (x-y) ≤ dot (YB x-YB y) (x-y) := by
  refine mono (ContDiff.sum fun A _ => (Ybc A).comp (contDiff_id.sub contDiff_const)) x y fun t ht => ?_
  --> t : ℝ;  ht : t ∈ Set.Icc 0 1
  --> ⊢ (25.6 - chi x - chi y) * S (x - y) ≤ Jc (fun x => ∑ i, (Yb i ∘ fun x => id x - RR i) x) (y + t • (x - y)) (x - y)
  refine le_of_le_of_eq ?_ (JYB _ _).symm
  --> ⊢ (25.6 - chi x - chi y) * S (x - y) ≤ ∑ A, JB A (y + t • (x - y) - RR A) (x - y)
  have := chi0 x; have := chi0 y
  --> this✝ : 0 ≤ chi x;  this : 0 ≤ chi y
  by_cases! k : ‖x-RR 0‖ < rc ∧ ‖y-RR 0‖ < rc
  --> k : ‖x - RR 0‖ < ↑rc ∧ ‖y - RR 0‖ < ↑rc
  · have k := mem_ball_iff_norm.1 ((convex_ball _ _).add_smul_sub_mem (mem_ball_iff_norm.2 k.2) (mem_ball_iff_norm.2 k.1) ht)
    --> k : ‖y + t • (x - y) - RR 0‖ < ↑rc
    generalize y+t•(x-y) = z at *
    --> z : Space;  k : ‖z - RR 0‖ < ↑rc  ⊢ (25.6 - chi x - chi y) * S (x - y) ≤ ∑ A, JB A (z - RR A) (x - y)
    rw [sone (k.trans (by norm_num [rc,Rq])) _ fun B k => by simp [JB,fz k]]
    --> ⊢ (25.6 - chi x - chi y) * S (x - y) ≤ JB 0 (z - RR 0) (x - y)
    have a := fun E i => ccr E i _ (by simp) k
    --> a : ∀ E ∈ [eG 0 - Ex.c 25.6, eJ 0 - Ex.c 25.6], 0 < ev ‖z - RR 0‖ E
    simp [eJ,eG,eS,spf] at a
    --> a : 25.6 < fs 3 (lG 0) (z - RR 0) ∧ 25.6 < fs 3 (lG 0) (z - RR 0) - 6 * (‖z - RR 0‖ * ‖z - RR 0‖) * fs 2 (lG 0) (z - RR 0)
    exact JBl (by linarith) (by rw [S_eq]; linarith) _
  --> k : ‖x - RR 0‖ < ↑rc → ↑rc ≤ ‖y - RR 0‖
  have : 25.6-chi x-chi y ≤ -Lq := by rcases lt_or_ge ‖x-RR 0‖ rc with h|h; linarith [chi1 (k h)]; /-> h : ↑rc ≤ ‖x - RR 0‖ -/ linarith [chi1 h]
  rcases cas (y+t•(x-y)) with ⟨A,h⟩|h
  --> A : Fin 3;  h : ‖y + t • (x - y) - RR A‖ < ↑(Rq A)
  · rw [sone h _ fun B k => by simp [JB,fz k]]; /-> ⊢ (25.6 - chi x - chi y) * S (x - y) ≤ JB A (y + t • (x - y) - RR A) (x - y) -/ exact JBl (by linarith [L0,(ca' h).1]) (this.trans (ca' h).2.2) _
  --> h : ∀ (A : Fin 3), ↑(Rq A) ≤ ‖y + t • (x - y) - RR A‖
  · simp only [JB,fz (h _)]; simp; /-> ⊢ (25.6 - chi x - chi y) * S (x - y) ≤ 0 -/ exact mul_nonpos_of_nonpos_of_nonneg (by linarith [L0]) (S0 _)
lemma psd3 {a B P g h : ℝ} (g0 : 0 < g) (m0 : 0 < g*a-17.61^2) (d0 : 0 < (g*a-17.61^2)*P-B*(g*B+17.61*h)-a*(1/4*h*h)) (p f z : ℝ) : 0 ≤ a*p^2+2*B*p*f+P*f^2-35.22*p*z+h*f*z+g*z^2 := by
  refine nonneg_of_mul_nonneg_right ?_ (mul_pos g0 m0)
  --> ⊢ 0 ≤ g * (g * a - 17.61 ^ 2) * (a * p ^ 2 + 2 * B * p * f + P * f ^ 2 - 35.22 * p * z + h * f * z + g * z ^ 2)
  linarith [mul_nonneg m0.le (sq_nonneg (g*z-17.61*p+h/2*f)), sq_nonneg ((g*a-17.61^2)*p+(g*B+17.61*h/2)*f), mul_nonneg (mul_pos g0 d0).le (sq_nonneg f)]
lemma Zc (A) : (Zq A:ℝ) = ZZ A := by fin_cases A <;> simp [Zq,ZZ]
def DD (A : Fin 3) (r t : ℝ) := ZZ A/2*(1+t)+3*(1-t/2)+res A+(12-ZZ A)*err r
lemma key {A} {d : Space} (h : ‖d‖ < Rq A) (d0 : d ≠ 0) (p f) :
    35.22*co 1 p^2+f^2*(ZZ A*‖d‖⁻¹*(x0+fs 2 (lK A) d+(DD A ‖d‖ (tt d)+‖d‖*fs 3 (lG A) d)*‖d‖⁻¹)+ev ‖d‖ (eO A (A+1))+ev ‖d‖ (eO A (A+2)))
    ≤ Bq A d p f-2*fs 1 (lK A) d*dot p d*f+((x0+fs 2 (lK A) d)/2-12)*S p+Cc*f^2 := by
  have k := fun E i => ca A E i ‖d‖ (by simp) h
  --> k : ∀ E ∈ eL A, 0 < ev ‖d‖ E
  have r0 := norm_pos_iff.2 d0
  --> r0 : 0 < ‖d‖
  have sd := S_eq d
  --> sd : S d = ‖d‖ ^ 2
  have B : Bq A d p f = JB A d p+(-15*fs 2 (lG A) d+12*S d*fs 1 (lG A) d)*dot p d*f+‖d‖⁻¹^2*(
    f^2*(fs 2 (l0 A) d*(3-2*S d/‖d‖^2)+fs 2 (l1 A) d*tt d*(5-4*S d/‖d‖^2)+fs 2 (l2 A) d*(1-2*tt d)-4*(S d*(fs 1 (l0 A) d+tt d*fs 1 (l1 A) d)+co 1 d^2*fs 1 (l2 A) d))
    +2*f*(dot p d*(fs 2 (l0 A) d+tt d*fs 2 (l1 A) d)+fs 2 (l2 A) d*co 1 d*co 1 p)) := by unfold Bq HS s0 s1 tt; cc; push_cast; ring
  let c := co 1 d/‖d‖; let a := dot p d/‖d‖; let w := co 1 p-c*a
  have Sx : ∀ (v z : Space) (s t : ℝ), dot (v-s•d) (z-t•d) = dot v z-s*dot z d-t*dot v d+s*t*‖d‖^2 := by intros; rw [← sd]; cc; /-> ⊢ (co 0 v✝ - s✝ * co 0 d) * (co 0 z✝ - t✝ * co 0 d) + (co 1 v✝ - s✝ * co 1 d) * (co 1 z✝ - t✝ * co 1 d) + (co 2 v✝ - s✝ * co 2 d) * (co 2 z✝ - t✝ * co 2 d) = co 0 v✝ * co 0 z✝ + co 1 v✝ * co 1 z✝ + co 2 v✝ * co 2 z✝ - s✝ * (co 0 z✝ * co 0 d + co 1 z✝ * co 1 d + co 2 z✝ * co 2 d) - t✝ * (co 0 v✝ * co 0 d + co 1 v✝ * co 1 d + co 2 v✝ * co 2 d) + s✝ * t✝ * (co 0 d ^ 2 + co 1 d ^ 2 + co 2 d ^ 2) -/ ring
  have Sd : ∀ v, dot v v = S v := fun v => by cc; /-> v : Space  ⊢ co 0 v * co 0 v + co 1 v * co 1 v + co 2 v * co 2 v = co 0 v ^ 2 + co 1 v ^ 2 + co 2 v ^ 2 -/ ring
  have s1 : S (p-(a/‖d‖)•d) = S p-a^2 := by rw [← Sd,Sx,Sd]; unfold a; field_simp; /-> ⊢ S p * ‖d‖ ^ 2 - dot p d ^ 2 - dot p d ^ 2 + dot p d ^ 2 = S p * ‖d‖ ^ 2 - dot p d ^ 2 -/ ring
  have s2 : S (b 1-(c/‖d‖)•d) = 1-c^2 := by rw [← Sd,Sx,dot_b,dot_b,co_b,if_pos rfl]; unfold c; field_simp; /-> ⊢ ‖d‖ ^ 2 - co 1 d ^ 2 - co 1 d ^ 2 + co 1 d ^ 2 = ‖d‖ ^ 2 - co 1 d ^ 2 -/ ring
  have s3 : dot (p-(a/‖d‖)•d) (b 1-(c/‖d‖)•d) = w := by rw [Sx,dot_b,dot_b']; unfold w a c; field_simp; /-> ⊢ co 1 p * ‖d‖ ^ 2 - dot p d * co 1 d - dot p d * co 1 d + dot p d * co 1 d = co 1 p * ‖d‖ ^ 2 - dot p d * co 1 d -/ ring
  have i1 : w^2 ≤ (S p-a^2)*(1-c^2) := by rw [← s1,← s2,← s3]; /-> ⊢ dot (p - (a / ‖d‖) • d) (b 1 - (c / ‖d‖) • d) ^ 2 ≤ S (p - (a / ‖d‖) • d) * S (b 1 - (c / ‖d‖) • d) -/ exact dot_sq _ _
  have i2 : (2*c*w)^2 ≤ S p-a^2 := by rw [mul_pow]; grw [i1]; /-> ⊢ (2 * c) ^ 2 * ((S p - a ^ 2) * (1 - c ^ 2)) ≤ S p - a ^ 2 -/ linarith [mul_nonneg (s1 ▸ S0 _) (sq_nonneg (1-2*c^2))]
  have F : ∀ t, 0 < ev ‖d‖ (e3 A t) → 0 < ev ‖d‖ (eM A t) → 0 < ev ‖d‖ (eD A t) → 0 ≤ ev ‖d‖ (e1 A t)*a^2+2*ev ‖d‖ (eB A t)*a*(f/‖d‖)+ev ‖d‖ (eP A t)*(f/‖d‖)^2-35.22*a*(2*c*w)+fs 2 (l2 A) d*(f/‖d‖)*(2*c*w)+ev ‖d‖ (e3 A t)*(S p-a^2) := fun t x y z => by
    --> t : ℚ;  x : 0 < ev ‖d‖ (e3 A t);  y : 0 < ev ‖d‖ (eM A t);  z : 0 < ev ‖d‖ (eD A t)
    --> ⊢ 0 ≤ ev ‖d‖ (e1 A t) * a ^ 2 + 2 * ev ‖d‖ (eB A t) * a * (f / ‖d‖) + ev ‖d‖ (eP A t) * (f / ‖d‖) ^ 2 - 35.22 * a * (2 * c * w) + fs 2 (l2 A) d * (f / ‖d‖) * (2 * c * w) + ev ‖d‖ (e3 A t) * (S p - a ^ 2)
    grw [← i2]; simp only [eD,eM,ev_mul,ev_sub,ev_add,ev_c,ev_se,spf] at y z; push_cast at y z; /-> y : 0 < ev ‖d‖ (e3 A t) * ev ‖d‖ (e1 A t) - 17.61 ^ 2;  z : 0 < (ev ‖d‖ (e3 A t) * ev ‖d‖ (e1 A t) - 17.61 ^ 2) * ev ‖d‖ (eP A t) - ev ‖d‖ (eB A t) * (ev ‖d‖ (e3 A t) * ev ‖d‖ (eB A t) + 17.61 * fs 2 (l2 A) d) - ev ‖d‖ (e1 A t) * (1 / 4 * fs 2 (l2 A) d * fs 2 (l2 A) d)  ⊢ 0 ≤ … + ev ‖d‖ (e3 A t) * (2 * c * w) ^ 2 -/ exact psd3 x y z _ _ _
  have F0 := F 0 (k _ (by simp [eL])) (k _ (by simp [eL])) (k _ (by simp [eL]))
  --> F0 : 0 ≤ ev ‖d‖ (e1 A 0) * a ^ 2 + 2 * ev ‖d‖ (eB A 0) * a * (f / ‖d‖) + ev ‖d‖ (eP A 0) * (f / ‖d‖) ^ 2 - 35.22 * a * (2 * c * w) + fs 2 (l2 A) d * (f / ‖d‖) * (2 * c * w) + ev ‖d‖ (e3 A 0) * (S p - a ^ 2)
  have F1 := F 1 (k _ (by simp [eL])) (k _ (by simp [eL])) (k _ (by simp [eL]))
  --> F1 : 0 ≤ ev ‖d‖ (e1 A 1) * a ^ 2 + 2 * ev ‖d‖ (eB A 1) * a * (f / ‖d‖) + ev ‖d‖ (eP A 1) * (f / ‖d‖) ^ 2 - 35.22 * a * (2 * c * w) + fs 2 (l2 A) d * (f / ‖d‖) * (2 * c * w) + ev ‖d‖ (e3 A 1) * (S p - a ^ 2)
  refine sub_nonneg.1 ((add_nonneg (add_nonneg (mul_nonneg (sub_nonneg.2 (tt1 d)) F0) (mul_nonneg (tt0 d) F1)) (mul_nonneg (by norm_num : (0:ℝ) ≤ 35.22) (sub_nonneg.2 i1))).trans_eq ?_)
  simp only [B,JB,sd,e1,e3,eB,eP,eH,eJ,eG,eX,eS,eT,ev_mul,ev_sub,ev_add,ev_c,ev_r,ev_se,spf,DD,err,w,a,c,tt]; push_cast; simp only [Zc]
  field_simp; ring
def Xs (m : ℕ) (z : Space) := ∑ A, (ZZ A/2)•Ym 1 m (z-RR A)+Ya z
lemma rot (A : Fin 3) (g : Fin 3 → ℝ) : ∑ B, g B = g A+g (A+1)+g (A+2) := by fin_cases A <;> simp [Fin.sum_univ_three] <;> ring
lemma dot_add (a c d) : dot (a+c) d = dot a d+dot c d := by cc; /-> ⊢ (co 0 a + co 0 c) * co 0 d + (co 1 a + co 1 c) * co 1 d + (co 2 a + co 2 c) * co 2 d = co 0 a * co 0 d + co 1 a * co 1 d + co 2 a * co 2 d + (co 0 c * co 0 d + co 1 c * co 1 d + co 2 c * co 2 d) -/ ring
lemma dot_sub (a c d) : dot (a-c) d = dot a d-dot c d := by cc; /-> ⊢ (co 0 a - co 0 c) * co 0 d + (co 1 a - co 1 c) * co 1 d + (co 2 a - co 2 c) * co 2 d = co 0 a * co 0 d + co 1 a * co 1 d + co 2 a * co 2 d - (co 0 c * co 0 d + co 1 c * co 1 d + co 2 c * co 2 d) -/ ring
lemma dot_sm (s : ℝ) (a d) : dot (s•a) d = s*dot a d := by cc; /-> ⊢ s * co 0 a * co 0 d + s * co 1 a * co 1 d + s * co 2 a * co 2 d = s * (co 0 a * co 0 d + co 1 a * co 1 d + co 2 a * co 2 d) -/ ring
lemma dot_sum {n} (g : Fin n → Space) (d) : dot (∑ i, g i) d = ∑ i, dot (g i) d := by simp only [dot_eq,sum_inner]
lemma Xsl (m z A) : dot (Xs m z) (z-RR A) ≤ ∑ B, ZZ B/2*dot (Ym 1 m (z-RR B)) (z-RR A)+![4,-7,20.379] A*co 1 (z-RR A)+0.002*‖z-RR A‖ := by
  have k : |af (co 1 (RR A))-![4,-7,20.379] A| ≤ 0.002 := by
    have := abs_le.1 (afv (y := co 1 (RR A)) (by fin_cases A <;> norm_num [RR,co]))
    --> this : -1e-3 ≤ af (co 1 (RR A)) + 6.373 * (co 1 (RR A) + 0.505) - 4 ∧ af (co 1 (RR A)) + 6.373 * (co 1 (RR A) + 0.505) - 4 ≤ 1e-3
    generalize af _ = a at *
    --> a : ℝ
    --> this : -1e-3 ≤ a + 6.373 * (co 1 (RR A) + 0.505) - 4 ∧ a + 6.373 * (co 1 (RR A) + 0.505) - 4 ≤ 1e-3
    --> ⊢ |a - ![4, -7, 20.379] A| ≤ 2e-3
    rw [abs_le]; /-> ⊢ -2e-3 ≤ a - ![4, -7, 20.379] A ∧ a - ![4, -7, 20.379] A ≤ 2e-3 -/ fin_cases A <;> simp [RR,co] at this ⊢ <;> constructor <;> linarith
  have := mul_le_mul k (co_le 1 (z-RR A)) (abs_nonneg _) (by norm_num)
  --> this : |af (co 1 (RR A)) - ![4, -7, 20.379] A| * |co 1 (z - RR A)| ≤ 2e-3 * ‖z - RR A‖
  rw [← abs_mul] at this
  --> this : |(af (co 1 (RR A)) - ![4, -7, 20.379] A) * co 1 (z - RR A)| ≤ 2e-3 * ‖z - RR A‖
  simp only [Xs,Ya,dot_add,dot_sum,dot_sm,dot_b,co_sub] at this ⊢
  --> this : |(af (co 1 (RR A)) - ![4, -7, 20.379] A) * (co 1 z - co 1 (RR A))| ≤ 2e-3 * ‖z - RR A‖
  --> ⊢ ∑ x, ZZ x / 2 * dot (Ym 1 m (z - RR x)) (z - RR A) + af (co 1 z) * (co 1 z - co 1 (RR A)) ≤ … + ![4, -7, 20.379] A * (co 1 z - co 1 (RR A)) + 2e-3 * ‖z - RR A‖
  linarith [(abs_le.1 this).2, afm (co 1 z) (co 1 (RR A))]
def XP (v : Space) := ∀ d, dot v d ≤ 3*(‖d‖*(1+ -1/2*tt d))
lemma Xfar {v} (h : XP v) (m z A) : dot (v+Xs m z) (z-RR A) ≤ Fq A*‖z-RR A‖ := by
  rw [dot_add]; grw [Xsl,h _]; generalize z-RR A = d
  --> d : Space
  --> ⊢ 3 * (‖d‖ * (1 + -1 / 2 * tt d)) + (∑ B, ZZ B / 2 * dot (Ym 1 m (z - RR B)) d + ![4, -7, 20.379] A * co 1 d + 2e-3 * ‖d‖) ≤ ↑(Fq A) * ‖d‖
  have s := fun B => supp (a := 1) (by norm_num) le_rfl m (z-RR B) d
  --> s : ∀ (B : Fin 3), dot (Ym 1 m (z - RR B)) d ≤ ‖d‖ * (1 + 1 * tt d)
  have r := norm_nonneg d
  --> r : 0 ≤ ‖d‖
  fin_cases A <;> simp [Fin.sum_univ_three,ZZ,Fq] <;> linarith [s 0,s 1,s 2,mul_le_mul_of_nonneg_left (tt1 d) r,abs_le.1 (co_le 1 d)]
lemma Xnear {v A z} (h : XP v) (m) (k : ‖z-RR A‖ < Rq A) : dot (v+Xs m z) (z-RR A) ≤ DD A ‖z-RR A‖ (tt (z-RR A))*‖z-RR A‖ := by
  have r : ‖z-RR A‖ ≤ 1.2 := k.le.trans (by fin_cases A <;> norm_num [Rq])
  have c := fun B s hs => cross m (z-RR A) (RR A-RR B) s hs r
  --> c : ∀ (B : Fin 3) (s : ℝ), s = 1 ∨ s = -1 → 1.726 ≤ s * co 1 (RR A - RR B) ∧ |co 0 (RR A - RR B)| ≤ 0.218 * (s * co 1 (RR A - RR B)) ∧ co 2 (RR A - RR B) = 0 → dot (Ym 1 m (z - RR A + (RR A - RR B))) (z - RR A) ≤ 2 * (s * co 1 (z - RR A) + err ‖z - RR A‖ * ‖z - RR A‖)
  simp only [sub_add_sub_cancel] at c
  --> c : ∀ (B : Fin 3) (s : ℝ), s = 1 ∨ s = -1 → … → dot (Ym 1 m (z - RR B)) (z - RR A) ≤ …
  have s := supp (a := 1) (by norm_num) le_rfl m (z-RR A) (z-RR A)
  --> s : dot (Ym 1 m (z - RR A)) (z - RR A) ≤ ‖z - RR A‖ * (1 + 1 * tt (z - RR A))
  have y := abs_le.1 (co_le 1 (z-RR A))
  --> y : -‖z - RR A‖ ≤ co 1 (z - RR A) ∧ co 1 (z - RR A) ≤ ‖z - RR A‖
  rw [dot_add]; grw [Xsl,h _]
  --> ⊢ 3 * (‖z - RR A‖ * (1 + -1 / 2 * tt (z - RR A))) + (∑ B, ZZ B / 2 * dot (Ym 1 m (z - RR B)) (z - RR A) + ![4, -7, 20.379] A * co 1 (z - RR A) + 2e-3 * ‖z - RR A‖) ≤ …
  have c1 := c (A+1) (![-1,1,-1] A) (by fin_cases A <;> simp) (by fin_cases A <;> simp [RR,co] <;> norm_num [abs_le])
  --> c1 : dot (Ym 1 m (z - RR (A + 1))) (z - RR A) ≤ 2 * (![-1, 1, -1] A * co 1 (z - RR A) + err ‖z - RR A‖ * ‖z - RR A‖)
  have c2 := c (A+2) (![1,1,-1] A) (by fin_cases A <;> simp) (by fin_cases A <;> simp [RR,co] <;> norm_num [abs_le])
  --> c2 : dot (Ym 1 m (z - RR (A + 2))) (z - RR A) ≤ 2 * (![1, 1, -1] A * co 1 (z - RR A) + err ‖z - RR A‖ * ‖z - RR A‖)
  clear c k
  obtain rfl|rfl|rfl : A = 0 ∨ A = 1 ∨ A = 2 := by omega
  --> ⊢ 3 * (‖z - RR 0‖ * (1 + -1 / 2 * tt (z - RR 0))) + (∑ B, ZZ B / 2 * dot (Ym 1 m (z - RR B)) (z - RR 0) + ![4, -7, 20.379] 0 * co 1 (z - RR 0) + 2e-3 * ‖z - RR 0‖) ≤ DD 0 ‖z - RR 0‖ (tt (z - RR 0)) * ‖z - RR 0‖
  all_goals (simp [Fin.sum_univ_three,ZZ,DD,res,-co_sub] at c1 c2 ⊢; linarith)
lemma frc (m A) {d v : Space} {F w c : ℝ} (d0 : d ≠ 0) (h : dot v d ≤ F*‖d‖) (F0 : 0 ≤ F) (c0 : 0 ≤ c) (k : ‖d‖⁻¹ ≤ w) : ZZ A*(u m d^3*dot v d+c*‖d‖⁻¹) ≤ ZZ A*w*(c+F*w) := by
  have := u0 m d; have := Z0 A; have w0 : 0 ≤ w := le_trans (by positivity) k
  --> this✝ : 0 < u m d;  this : 0 ≤ ZZ A
  grw [h]; rw [show u m d^3*(F*‖d‖) = F*u m d^2*(‖d‖*u m d) by ring]; grw [ur,ule m d0,k]; /-> ⊢ ZZ A * (F * w ^ 2 * 1 + c * w) ≤ ZZ A * w * (c + F * w) -/ linarith
lemma F0 (A) : (0:ℝ) ≤ Fq A := by fin_cases A <;> norm_num [Fq]
lemma one {v z} (h : XP v) (z0 : ∀ A, z-RR A ≠ 0) (m p f) :
    35.22*co 1 p^2+f^2*∑ A, ZZ A*(u m (z-RR A)^3*dot (v+Xs m z+YB z) (z-RR A)+chi z*‖z-RR A‖⁻¹) ≤ ∑ A, Bq A (z-RR A) p f+D p chi z*f/2+(chi z/2-12)*S p+Cc*f^2 := by
  rcases cas z with ⟨A,k⟩|k
  --> A : Fin 3;  k : ‖z - RR A‖ < ↑(Rq A)
  · have r := norm_nonneg (z-RR A); have G := (ca' k).1
    --> r : 0 ≤ ‖z - RR A‖;  G : 0 ≤ fs 3 (lG A) (z - RR A)
    have y : ∀ d, dot (YB z) d ≤ ‖z-RR A‖*fs 3 (lG A) (z-RR A)*‖d‖ := fun d => by
      --> d : Space  ⊢ dot (YB z) d ≤ ‖z - RR A‖ * fs 3 (lG A) (z - RR A) * ‖d‖
      rw [YB,sone k _ fun B k => by simp [Yb,fz k],Yb,dot_sm]; grw [dot_le]; /-> ⊢ fs 3 (lG A) (z - RR A) * (‖z - RR A‖ * ‖d‖) ≤ ‖z - RR A‖ * fs 3 (lG A) (z - RR A) * ‖d‖ -/ linarith
    have o : ∀ B, B ≠ A → ZZ B*(u m (z-RR B)^3*dot (v+Xs m z+YB z) (z-RR B)+chi z*‖z-RR B‖⁻¹) ≤ ev ‖z-RR A‖ (eO A B) := fun B n => by
      --> B : Fin 3;  n : B ≠ A
      --> ⊢ ZZ B * (u m (z - RR B) ^ 3 * dot (v + Xs m z + YB z) (z - RR B) + chi z * ‖z - RR B‖⁻¹) ≤ ev ‖z - RR A‖ (eO A B)
      simp only [eO,eX,eG,ev_mul,ev_add,ev_c,ev_r,ev_se,spf,Zc,← chi_in k]
      --> ⊢ … ≤ ZZ B * ev ‖z - RR A‖ (eW A B) * (chi z + (↑(Fq B) + ‖z - RR A‖ * fs 3 (lG A) (z - RR A)) * ev ‖z - RR A‖ (eW A B))
      refine frc m B (z0 B) (by rw [dot_add]; linarith [Xfar h m z B,y (z-RR B)]) (by have := F0 B; positivity) (chi0 z) ?_
      --> ⊢ ‖z - RR B‖⁻¹ ≤ ev ‖z - RR A‖ (eW A B)
      have t := tri A B z; generalize ‖z-RR A‖ = s at *
      --> s : ℝ;  k : s < ↑(Rq A);  r : 0 ≤ s
      --> y : ∀ (d : Space), dot (YB z) d ≤ s * fs 3 (lG A) (z - RR A) * ‖d‖;  t : ↑(dq A B) - s ≤ ‖z - RR B‖
      --> ⊢ ‖z - RR B‖⁻¹ ≤ ev s (eW A B)
      have a : (0:ℝ) < dq A B-Rq A := by linarith [dR n,R0 B]
      have c : (0:ℝ) < dq A B-s := by linarith
      have d : (0:ℝ) < dq A B := by linarith
      simp only [eW,eS,ev_mul,ev_add,ev_c,ev_r]; push_cast
      --> ⊢ ‖z - RR B‖⁻¹ ≤ 1 / ↑(dq A B) + s * (1 / ↑(dq A B) ^ 2) + s * s * (1 / ↑(dq A B) ^ 2 / (↑(dq A B) - ↑(Rq A)))
      calc _ ≤ (dq A B-s)⁻¹ := inv_anti₀ c t
        _ = 1/(dq A B:ℝ)+s*(1/(dq A B:ℝ)^2)+s*s*(1/(dq A B:ℝ)^2/(dq A B-s)) := by field_simp; /-> ⊢ ↑(dq A B) ^ 2 = (↑(dq A B) - s) * (↑(dq A B) + s) + s ^ 2 -/ ring
        _ ≤ _ := by gcongr
    have D0 : 0 ≤ DD A ‖z-RR A‖ (tt (z-RR A)) := by
      generalize z-RR A = d; have : 0 ≤ err ‖d‖ := by unfold err; /-> d : Space  ⊢ 0 ≤ 0.2 * (5e-2 + 0.75 * ‖d‖) + 1.125 * (5e-2 + 0.75 * ‖d‖) ^ 2 -/ positivity
      --> d : Space  ⊢ 0 ≤ DD A ‖d‖ (tt d)
      fin_cases A <;> simp [DD,ZZ,res] <;> linarith [tt0 d,tt1 d]
    rw [rot A,Dchi,sone k (fun A => Bq A _ _ _) fun B k => by simp [Bq,JB,HS,fz k],sone k (fun A => -4*_*_) fun B k => by simp [fz k]]
    --> ⊢ 35.22 * co 1 p ^ 2 + f ^ 2 * (… + ZZ (A + 1) * (u m (z - RR (A + 1)) ^ 3 * dot (v + Xs m z + YB z) (z - RR (A + 1)) + chi z * ‖z - RR (A + 1)‖⁻¹) + ZZ (A + 2) * (u m (z - RR (A + 2)) ^ 3 * dot (v + Xs m z + YB z) (z - RR (A + 2)) + chi z * ‖z - RR (A + 2)‖⁻¹)) ≤ Bq A (z - RR A) p f + -4 * fs 1 (lK A) (z - RR A) * dot p (z - RR A) * f / 2 + (chi z / 2 - 12) * S p + ↑Cc * f ^ 2
    grw [o (A+1) (by fin_cases A <;> decide),o (A+2) (by fin_cases A <;> decide),frc m A (v := v+Xs m z+YB z) (z0 A) (by rw [dot_add]; linarith [Xnear h m k,y (z-RR A)]) (add_nonneg D0 (mul_nonneg r G)) (chi0 z) le_rfl]
    --> ⊢ 35.22 * co 1 p ^ 2 + f ^ 2 * (ZZ A * ‖z - RR A‖⁻¹ * (chi z + (DD A ‖z - RR A‖ (tt (z - RR A)) + ‖z - RR A‖ * fs 3 (lG A) (z - RR A)) * ‖z - RR A‖⁻¹) + ev ‖z - RR A‖ (eO A (A + 1)) + ev ‖z - RR A‖ (eO A (A + 2))) ≤ …
    rw [chi_in k]; /-> ⊢ 35.22 * co 1 p ^ 2 + f ^ 2 * (ZZ A * ‖z - RR A‖⁻¹ * (↑x0 + fs 2 (lK A) (z - RR A) + …) + ev ‖z - RR A‖ (eO A (A + 1)) + ev ‖z - RR A‖ (eO A (A + 2))) ≤ … + ((↑x0 + fs 2 (lK A) (z - RR A)) / 2 - 12) * S p + ↑Cc * f ^ 2 -/ linarith [key k (z0 A) p f]
  --> k : ∀ (A : Fin 3), ↑(Rq A) ≤ ‖z - RR A‖
  · have y : YB z = 0 := by simp [YB,Yb,fz (k _)]
    have c : chi z = x0 := by simp [chi,fz (k _)]
    have s := (Finset.sum_le_sum (s := Finset.univ) fun A _ => frc m A (z0 A) (Xfar h m z A) (F0 A) (chi0 z) (inv_anti₀ (R0 A) (k A))).trans (show _ ≤ (Cc:ℝ) by simp [c,Fin.sum_univ_three,ZZ,Rq,Fq,x0,Cc]; /-> ⊢ 6 * 1.01⁻¹ * (181.44870 + 19.01 * 1.01⁻¹) + 5 * 0.738⁻¹ * (181.44870 + 22.01 * 0.738⁻¹) + 0.8⁻¹ * (181.44870 + 36 * 0.8⁻¹) ≤ 4709.11 -/ norm_num)
    --> s : ∑ i, ZZ i * (u m (z - RR i) ^ 3 * dot (v + Xs m z) (z - RR i) + chi z * ‖z - RR i‖⁻¹) ≤ ↑Cc
    rw [y,add_zero]; grw [s]; simp [Dchi,Bq,JB,HS,fz (k _),c]; /-> ⊢ 35.22 * co 1 p ^ 2 + f ^ 2 * ↑Cc ≤ (↑x0 / 2 - 12) * S p + ↑Cc * f ^ 2 -/ nlinarith [L0.2.2,co_sq 1 p,S0 p]
end
section

def op (i j : Fin 6) : ℝ := if (i.val < 3 ↔ j.val < 3) then 0 else 1
def Xp (m : ℕ) (x : X) (i : Fin 6) := ∑ j, op i j•Ym (-1/2) m (x i-x j)
def Xt (m : ℕ) (x : X) (i : Fin 6) := Xp m x i+Xs m (x i)+YB (x i)
lemma op0 (i j) : 0 ≤ op i j := by unfold op; /-> ⊢ 0 ≤ if ↑i < 3 ↔ ↑j < 3 then 0 else 1 -/ positivity
lemma op3 (i) : ∑ j, op i j = 3 := by fin_cases i <;> simp [Fin.sum_univ_six,op] <;> norm_num
lemma xp (m x i) : XP (Xp m x i) := fun d => by
  --> ⊢ dot (Xp m x i) d ≤ 3 * (‖d‖ * (1 + -1 / 2 * tt d))
  rw [Xp,dot_sum,← op3 i,Finset.sum_mul]; refine Finset.sum_le_sum fun j _ => ?_
  --> j : Fin 6;  x✝ : j ∈ Finset.univ
  --> ⊢ dot (op i j • Ym (-1 / 2) m (x i - x j)) d ≤ op i j * (‖d‖ * (1 + -1 / 2 * tt d))
  rw [dot_sm]; /-> ⊢ op i j * dot (Ym (-1 / 2) m (x i - x j)) d ≤ op i j * (‖d‖ * (1 + -1 / 2 * tt d)) -/ exact mul_le_mul_of_nonneg_left (supp le_rfl (by norm_num) _ _ _) (op0 _ _)
lemma Ymm {a : ℝ} (a0 : -1/2 ≤ a) (a1 : a ≤ 1) (m x y c) : dot (Ym a m (y-c)) (x-y) ≤ dot (Ym a m (x-c)) (x-y) := by
  simpa [dot_sub] using mono (Ymc a m) (x-c) (y-c) fun _ _ => JY a0 a1 _ _ _
lemma dot_neg (a d) : dot (-a) d = -dot a d := by cc; /-> ⊢ -co 0 a * co 0 d + -co 1 a * co 1 d + -co 2 a * co 2 d = -(co 0 a * co 0 d + co 1 a * co 1 d + co 2 a * co 2 d) -/ ring
lemma two (m) (x : X) (i j) (d0 : x i-x j ≠ 0) : vyy m (x i-x j)*(2-2*(sn i*sn j*Real.cos (3.1*co 1 (x i-x j)))-4*op i j)-u m (x i-x j)^3*dot (Xt m x i-Xt m x j) (x i-x j) ≤ (chi (x i)+chi (x j))*‖x i-x j‖⁻¹+2*op i j*u m (x i-x j)^2 := by
  have u0 := u0 m (x i-x j); have u3 := (pow_pos u0 3).le
  --> u0 : 0 < u m (x i - x j);  u3 : 0 ≤ u m (x i - x j) ^ 3
  have a : -(2*op i j*u m (x i-x j)^2) ≤ u m (x i-x j)^3*dot (Xp m x i-Xp m x j) (x i-x j) := by
    simp only [Xp,dot_sub,dot_sum,dot_sm]
    --> ⊢ -(2 * op i j * u m (x i - x j) ^ 2) ≤ u m (x i - x j) ^ 3 * (∑ x_1, op i x_1 * dot (Ym (-1 / 2) m (x i - x x_1)) (x i - x j) - ∑ x_1, op j x_1 * dot (Ym (-1 / 2) m (x j - x x_1)) (x i - x j))
    by_cases h : (i.val < 3 ↔ j.val < 3)
    --> h : ↑i < 3 ↔ ↑j < 3
    · have : ∀ k, op i k = op j k := fun k => by simp only [op,h]
      simp only [this,show op j j = 0 by simp [op],mul_zero,zero_mul,neg_zero]
      --> ⊢ 0 ≤ u m (x i - x j) ^ 3 * (∑ x_1, op j x_1 * … - …)
      exact mul_nonneg u3 (sub_nonneg.2 (Finset.sum_le_sum fun k _ => mul_le_mul_of_nonneg_left (Ymm le_rfl (by norm_num) _ _ _ _) (op0 _ _)))
    --> h : ¬(↑i < 3 ↔ ↑j < 3)
    have o : op i j = 1 := if_neg h
    have o' : op j i = 1 := if_neg fun k => h k.symm
    have s := fun z => sub_nonneg.2 (supp le_rfl (by norm_num) m z (x i-x j))
    --> s : ∀ (z : Space), 0 ≤ ‖x i - x j‖ * (1 + -1 / 2 * tt (x i - x j)) - dot (Ym (-1 / 2) m z) (x i - x j)
    have p := Finset.single_le_sum (fun k _ => mul_nonneg (op0 i k) (s (x k-x i))) (Finset.mem_univ j)
    --> p : op i j * (‖x i - x j‖ * (1 + -1 / 2 * tt (x i - x j)) - dot (Ym (-1 / 2) m (x j - x i)) (x i - x j)) ≤ ∑ x_1, op i x_1 * (‖x i - x j‖ * (1 + -1 / 2 * tt (x i - x j)) - dot (Ym (-1 / 2) m (x x_1 - x i)) (x i - x j))
    have r := Finset.single_le_sum (fun k _ => mul_nonneg (op0 j k) (s (x j-x k))) (Finset.mem_univ i)
    --> r : op j i * (‖x i - x j‖ * (1 + -1 / 2 * tt (x i - x j)) - dot (Ym (-1 / 2) m (x j - x i)) (x i - x j)) ≤ ∑ x_1, op j x_1 * (‖x i - x j‖ * (1 + -1 / 2 * tt (x i - x j)) - dot (Ym (-1 / 2) m (x j - x x_1)) (x i - x j))
    simp only [fun k => Yodd (-1/2) m (x k) (x i)] at p r
    --> p : op i j * (… - dot (-Ym (-1 / 2) m (x i - x j)) (x i - x j)) ≤ ∑ x_1, op i x_1 * (… - dot (-Ym (-1 / 2) m (x i - x x_1)) (x i - x j))
    --> r : op j i * (… - dot (-Ym (-1 / 2) m (x i - x j)) (x i - x j)) ≤ …
    simp only [dot_neg,mul_sub,mul_neg,Finset.sum_neg_distrib,Finset.sum_sub_distrib,← Finset.sum_mul,op3,o,o'] at p r ⊢
    --> p : 1 * (‖x i - x j‖ * (1 + -1 / 2 * tt (x i - x j))) - -(1 * dot (Ym (-1 / 2) m (x i - x j)) (x i - x j)) ≤ 3 * (‖x i - x j‖ * (1 + -1 / 2 * tt (x i - x j))) - -∑ x_1, op i x_1 * dot (Ym (-1 / 2) m (x i - x x_1)) (x i - x j)
    --> r : 1 * (‖x i - x j‖ * (1 + -1 / 2 * tt (x i - x j))) - -(1 * dot (Ym (-1 / 2) m (x i - x j)) (x i - x j)) ≤ 3 * (‖x i - x j‖ * (1 + -1 / 2 * tt (x i - x j))) - ∑ x_1, op j x_1 * …
    --> ⊢ -(2 * 1 * u m (x i - x j) ^ 2) ≤ u m (x i - x j) ^ 3 * … - u m (x i - x j) ^ 3 * …
    linarith [own m (x i-x j),mul_le_mul_of_nonneg_left (add_le_add p r) u3]
  have c : (19.22-chi (x i)-chi (x j))*S (x i-x j) ≤ dot (Xt m x i-Xt m x j) (x i-x j)-dot (Xp m x i-Xp m x j) (x i-x j) := by
    have p := YBm (x i) (x j)
    --> p : (25.6 - chi (x i) - chi (x j)) * S (x i - x j) ≤ dot (YB (x i) - YB (x j)) (x i - x j)
    have r := mono Yac (x i) (x j) fun _ _ => JYa _ _
    --> r : -6.373 * co 1 (x i - x j) ^ 2 ≤ dot (Ya (x i) - Ya (x j)) (x i - x j)
    have s := Finset.sum_le_sum (s := Finset.univ) fun A _ => mul_le_mul_of_nonneg_left (Ymm (a := 1) (by norm_num) le_rfl m (x i) (x j) (RR A)) (div_nonneg (Z0 A) zero_le_two)
    --> s : ∑ i_1, ZZ i_1 / 2 * dot (Ym 1 m (x j - RR i_1)) (x i - x j) ≤ ∑ i_1, ZZ i_1 / 2 * dot (Ym 1 m (x i - RR i_1)) (x i - x j)
    simp only [Xt,Xs,dot_sub,dot_add,dot_sum,dot_sm] at p r ⊢; linarith [co_sq 1 (x i-x j),S0 (x i-x j)]
  have c := mul_le_mul_of_nonneg_left c u3
  --> c : u m (x i - x j) ^ 3 * ((19.22 - chi (x i) - chi (x j)) * S (x i - x j)) ≤ u m (x i - x j) ^ 3 * (… - …)
  generalize x i-x j = d at *
  --> d : Space;  d0 : d ≠ 0;  u0 : 0 < u m d;  u3 : 0 ≤ u m d ^ 3
  --> a : -(2 * op i j * u m d ^ 2) ≤ u m d ^ 3 * dot (Xp m x i - Xp m x j) d
  --> c✝ : (19.22 - chi (x i) - chi (x j)) * S d ≤ dot (Xt m x i - Xt m x j) d - dot (Xp m x i - Xp m x j) d
  --> c : u m d ^ 3 * ((19.22 - chi (x i) - chi (x j)) * S d) ≤ u m d ^ 3 * (dot (Xt m x i - Xt m x j) d - dot (Xp m x i - Xp m x j) d)
  --> ⊢ vyy m d * (2 - 2 * (sn i * sn j * Real.cos (3.1 * co 1 d)) - 4 * op i j) - u m d ^ 3 * dot (Xt m x i - Xt m x j) d ≤ (chi (x i) + chi (x j)) * ‖d‖⁻¹ + 2 * op i j * u m d ^ 2
  have w : S d*u m d^3 ≤ ‖d‖⁻¹ := by linarith [ule m d0,mul_le_mul_of_nonneg_left (uS m d) u0.le]
  have w := mul_le_mul_of_nonneg_left w (add_nonneg (chi0 (x i)) (chi0 (x j)))
  --> w : (chi (x i) + chi (x j)) * (S d * u m d ^ 3) ≤ (chi (x i) + chi (x j)) * ‖d‖⁻¹
  have v : sn i*sn j = 1-2*op i j := by by_cases h : i.val < 3 <;> by_cases k : j.val < 3 <;> simp [sn,op,h,k] <;> norm_num
  have v1 : sn i*sn j*vyy m d ≤ 2*u m d^3 := by
    rw [v,op,vyy]; /-> ⊢ (1 - 2 * if ↑i < 3 ↔ ↑j < 3 then 0 else 1) * (3 * co 1 d ^ 2 * u m d ^ 5 - u m d ^ 3) ≤ 2 * u m d ^ 3 -/ split_ifs <;> linarith [mul_le_mul_of_nonneg_left (cu2 1 m d) u3,mul_nonneg (sq_nonneg (co 1 d*u m d)) u3]
  have v2 := mul_le_mul v1 (show 1-Real.cos (3.1*co 1 d) ≤ 4.805*S d by linarith [Real.one_sub_sq_div_two_le_cos (x := 3.1*co 1 d),co_sq 1 d]) (sub_nonneg.2 (Real.cos_le_one _)) (by positivity)
  --> v2 : sn i * sn j * vyy m d * (1 - Real.cos (3.1 * co 1 d)) ≤ 2 * u m d ^ 3 * (4.805 * S d)
  rw [v] at v2 ⊢; /-> v2 : (1 - 2 * op i j) * vyy m d * (1 - Real.cos (3.1 * co 1 d)) ≤ 2 * u m d ^ 3 * (4.805 * S d)  ⊢ vyy m d * (2 - 2 * ((1 - 2 * op i j) * Real.cos (3.1 * co 1 d)) - 4 * op i j) - … ≤ … -/ linarith
lemma Dp (g : Space → ℝ) (h : Differentiable ℝ g) (i j) (v : X) : D v (fun x : X => g (x i-x j)) = fun x => D (v i-v j) g (x i-x j) := by simpa using D_aff (pr i-pr j) 0 v h
lemma Dn' (g : Space → ℝ) (h : Differentiable ℝ g) (i c) (v : X) : D v (fun x : X => g (x i-c)) = fun x => D (v i) g (x i-c) := D_aff (pr i) c v h
lemma DW (m v) : D v (Wm m) = fun x => ∑ i, (∑ j, od i j/2*D (v i-v j) (u m) (x i-x j)+∑ A, -ZZ A*D (v i) (u m) (x i-RR A)) := by
  unfold Wm Wp; /-> ⊢ (D v fun x => ∑ i, (∑ j, od i j / 2 * u m (x i - x j) + ∑ A, -ZZ A * u m (x i - RR A)) + (nuclearRepulsion nuclei - E0)) = … -/ dd [Dp (u m),Dn' (u m)]
lemma FW (f : X → ℝ) (v : X) (x) : ∑ i, dot (v i) (pv i f x) = D v f x := by
  have : v = ∑ i, ∑ k, co k (v i)•e i k := by ext j l; /-> j : Fin 6;  l : Fin 3  ⊢ (v j).ofLp l = ((∑ i, ∑ k, co k (v i) • e i k) j).ofLp l -/ simp [e_ap,co]
  conv_rhs => rw [this]
  --> ⊢ ∑ i, dot (v i) (pv i f x) = D (∑ i, ∑ k, co k (v i) • e i k) f x
  simp [dot,D,Fin.sum_univ_three]
lemma HW (m x) (w : Fin 6 → Fin 6 → ℝ) (h : ∀ i j, w j i = w i j) (k : ∀ i, w i i = 1) : ∑ i, ∑ j, w i j*D (e j 1) (D (e i 1) (Wm m)) x = ∑ i, (∑ j, od i j/2*(vyy m (x i-x j)*(2-2*w i j))-∑ A, ZZ A*vyy m (x i-RR A)) := by
  have a : ∀ (s t : ℝ) d, D (s•b 1) (D (t•b 1) (u m)) d = s*t*vyy m d := by intros; dd [D_u,D_dot,vyy]; cc; /-> s✝ t✝ : ℝ;  d✝ : Space  ⊢ -(3 * u m d✝ ^ 2 * -(u m d✝ ^ 3 * (s✝ * 0 * co 0 d✝ + s✝ * 1 * co 1 d✝ + s✝ * 0 * co 2 d✝)) * (t✝ * 0 * co 0 d✝ + t✝ * 1 * co 1 d✝ + t✝ * 0 * co 2 d✝) + u m d✝ ^ 3 * (t✝ * 0 * (s✝ * 0) + t✝ * 1 * (s✝ * 1) + t✝ * 0 * (s✝ * 0))) = s✝ * t✝ * (3 * co 1 d✝ ^ 2 * u m d✝ ^ 5 - u m d✝ ^ 3) -/ ring
  have c : ∀ i j, e i 1 j = (if j = i then (1:ℝ) else 0)•b 1 := by simp [e_ap]
  have g : ∀ i j, D (e j 1) (D (e i 1) (Wm m)) x = ∑ p, (∑ r, od p r/2*(((if p = j then 1 else 0)-if r = j then 1 else 0)*((if p = i then 1 else 0)-if r = i then 1 else 0)*vyy m (x p-x r))-((if p = j then 1 else 0)*(if p = i then 1 else 0))*∑ A, ZZ A*vyy m (x p-RR A)) := fun i j => by
    --> i j : Fin 6
    --> ⊢ D (e j 1) (D (e i 1) (Wm m)) x = ∑ p, (∑ r, od p r / 2 * (((if p = j then 1 else 0) - if r = j then 1 else 0) * ((if p = i then 1 else 0) - if r = i then 1 else 0) * vyy m (x p - x r)) - ((if p = j then 1 else 0) * if p = i then 1 else 0) * ∑ A, ZZ A * vyy m (x p - RR A))
    rw [DW]; dd [Dp (D _ (u m)),Dn' (D _ (u m))]; simp only [c,← sub_smul,a]; congr 1; ext p; simp only [Fin.sum_univ_three]; /-> p : Fin 6  ⊢ (long) -/ ring
  have l : ∀ i j, 2-2*w i j = w i i+w j j-w i j-w j i := fun i j => by rw [k,k,h i j]; /-> i j : Fin 6  ⊢ 2 - 2 * w i j = 1 + 1 - w i j - w i j -/ ring
  simp only [g,l]; simp only [Fin.sum_univ_six,Fin.reduceEq,if_true,if_false,k]; ring
lemma ki_eq (i f x) : ki i f x = S (pv i f x) := by simp [ki,S,Fin.sum_univ_three]
lemma Sq.pair (P : Sq) (i j) : Ng fun n m x => op i j/2*((4*vyy m (x i-x j)+2*u m (x i-x j)^2-dot (Ym (-1/2) m (x i-x j)) (pv i (Wm m) x)-dot (Ym (-1/2) m (x j-x i)) (pv j (Wm m) x))*P.f n x^2-4*(S (pv i (P.f n) x)+S (pv j (P.f n) x))) := by
  by_cases h : i = j
  --> h : i = j
  · simpa [op,h] using ng0
  --> h : ¬i = j
  choose N a c using fun n m => (c2 i j h).hardy m (P.s n) (P.c n)
  --> N : ℕ → ℕ → X → ℝ;  a : ∀ (n m : ℕ), Nl (N n m)
  --> c : ∀ (n m : ℕ) (x : X), (c2 i j h).n ^ 2 * (u m ((c2 i j h).l x) * P.f n x) ^ 2 ≤ 4 * ∑ k, D ((c2 i j h).v k) (P.f n) x ^ 2 + N n m x
  refine Ng.mul (((P.mor (c2 i j h) le_rfl (by norm_num)).add ((ngN a).mul (1/2))).le fun n m x => ?_) _ (by linarith [op0 i j])
  --> n m : ℕ;  x : X
  --> ⊢ … - … ≤ (-2 * (c2 i j h).n ^ 2 * (-1 / 2) * vyy m ((c2 i j h).l x) - dot (Ym (-1 / 2) m ((c2 i j h).l x)) ((c2 i j h).p (Wm m) x)) * P.f n x ^ 2 + 1 / 2 * N n m x
  have d : ∀ k f, D ((c2 i j h).v k) f x = D (e i k) f x-D (e j k) f x := fun k f => map_sub _ _ _
  have c := c n m x; have s := fun k => sq_nonneg (D (e i k) (P.f n) x+D (e j k) (P.f n) x)
  --> c : (c2 i j h).n ^ 2 * (u m ((c2 i j h).l x) * P.f n x) ^ 2 ≤ 4 * ∑ k, D ((c2 i j h).v k) (P.f n) x ^ 2 + N n m x
  --> s : ∀ (k : Fin 3), 0 ≤ (D (e i k) (P.f n) x + D (e j k) (P.f n) x) ^ 2
  simp only [Yodd _ m (x j) (x i),dot,S,co_neg,Ch.cop,co_pv,d,c2l,c2_n,Fin.sum_univ_three] at c ⊢
  --> c : 2 ^ 2 * (u m (x i - x j) * P.f n x) ^ 2 ≤ 4 * ((D (e i 0) (P.f n) x - D (e j 0) (P.f n) x) ^ 2 + (D (e i 1) (P.f n) x - D (e j 1) (P.f n) x) ^ 2 + (D (e i 2) (P.f n) x - D (e j 2) (P.f n) x) ^ 2) + N n m x
  --> ⊢ (long)
  linarith [s 0,s 1,s 2]
def MM : ℝ := 28.83*(Cc+0.01+3.1^4/4)
lemma Sq.tot (P : Sq) : Ng fun n m x => ∑ i, ∑ j, (M3 3.1 0 (Wm m) (P.f n) i j x+M3 0 (-3.1) (Wm m) (P.f n) i j x)-MM*P.f n x^2 := by
  refine ((Ng.sum fun i => (((Ng.sum fun A => ((P.mor (c1 i (RR A)) (a := 1) (by norm_num) le_rfl).mul (ZZ A/2) (by linarith [Z0 A])).add (P.ball i A)).add (P.aff i)).add (P.loc i (χ := chi) (by unfold chi; fun_prop) chi0 chib.choose_spec)).add (.sum (P.pair i))).mul (3.1^2/2)).ae fun n m => ?_
  --> n m : ℕ  ⊢ (long)
  filter_upwards [ae_all_iff.2 fun i => ae_all_iff.2 fun A => (c1 i (RR A)).ae, ae_all_iff.2 fun i => ae_all_iff.2 fun j => ae_all_iff.2 fun h => (c2 i j h).ae] with x x1 x2
  --> x : X;  x1 : ∀ (i : Fin 6) (i_1 : Fin 3), (c1 i (RR i_1)).l x ≠ 0
  --> x2 : ∀ (i i_1 : Fin 6) (i_2 : i ≠ i_1), (c2 i i_1 i_2).l x ≠ 0  ⊢ (long)
  generalize P.f n = f
  --> f : X → ℝ  ⊢ (long)
  simp only [c1l,c2l] at x1 x2
  --> x1 : ∀ (i : Fin 6) (i_1 : Fin 3), x i - RR i_1 ≠ 0;  x2 : ∀ (i i_1 : Fin 6), i ≠ i_1 → x i - x i_1 ≠ 0
  --> ⊢ (long)
  have a := Finset.sum_le_sum (s := Finset.univ) fun i _ => one (xp m x i) (x1 i) m (pv i f x) (f x)
  --> a : ∑ i, (35.22 * co 1 (pv i f x) ^ 2 + f x ^ 2 * ∑ A, ZZ A * (u m (x i - RR A) ^ 3 * dot (Xp m x i + Xs m (x i) + YB (x i)) (x i - RR A) + chi (x i) * ‖x i - RR A‖⁻¹)) ≤ ∑ i, (∑ A, Bq A (x i - RR A) (pv i f x) (f x) + D (pv i f x) chi (x i) * f x / 2 + (chi (x i) / 2 - 12) * S (pv i f x) + ↑Cc * f x ^ 2)
  --> ⊢ (long)
  simp only [← Xt.eq_1] at a
  --> a : ∑ x_1, (35.22 * co 1 (pv x_1 f x) ^ 2 + f x ^ 2 * ∑ x_2, ZZ x_2 * (u m (x x_1 - RR x_2) ^ 3 * dot (Xt m x x_1) (x x_1 - RR x_2) + chi (x x_1) * ‖x x_1 - RR x_2‖⁻¹)) ≤ …
  --> ⊢ (long)
  have o : ∀ {i j} {p r : ℝ}, (i ≠ j → p ≤ r) → od i j/2*p ≤ od i j/2*r := fun h => by unfold od; split_ifs with k; simp; /-> i✝ j✝ : Fin 6;  p✝ r✝ : ℝ;  h : i✝ ≠ j✝ → p✝ ≤ r✝;  k : ¬i✝ = j✝  ⊢ 1 / 2 * p✝ ≤ 1 / 2 * r✝ -/ linarith [h k]
  have c := Finset.sum_le_sum (s := Finset.univ) fun i _ => Finset.sum_le_sum (s := Finset.univ) fun j _ => o fun h => two m x i j (x2 i j h)
  --> c : ∑ i, ∑ i_1, od i i_1 / 2 * (vyy m (x i - x i_1) * (2 - 2 * (sn i * sn i_1 * Real.cos (3.1 * co 1 (x i - x i_1))) - 4 * op i i_1) - u m (x i - x i_1) ^ 3 * dot (Xt m x i - Xt m x i_1) (x i - x i_1)) ≤ ∑ i, ∑ i_1, od i i_1 / 2 * ((chi (x i) + chi (x i_1)) * ‖x i - x i_1‖⁻¹ + 2 * op i i_1 * u m (x i - x i_1) ^ 2)
  --> ⊢ (long)
  have s : ∑ i, ∑ j, od i j/2*(chi (x j)*‖x i-x j‖⁻¹) = ∑ i, ∑ j, od i j/2*(chi (x i)*‖x i-x j‖⁻¹) := by
    rw [Finset.sum_comm]; congr 1; ext i; congr 1; ext j; /-> i j : Fin 6  ⊢ od j i / 2 * (chi (x i) * ‖x j - x i‖⁻¹) = od i j / 2 * (chi (x i) * ‖x i - x j‖⁻¹) -/ simp only [od,eq_comm,norm_sub_rev]
  have h := HW m x (fun i j => sn i*sn j*Real.cos (3.1*co 1 (x i-x j))) (fun i j => by rw [← neg_sub,co_neg,mul_neg,Real.cos_neg]; ring) fun i => by simp [← sq,sn2]
  --> h : ∑ i, ∑ j, sn i * sn j * Real.cos (3.1 * co 1 (x i - x j)) * D (e j 1) (D (e i 1) (Wm m)) x = ∑ i, (∑ j, od i j / 2 * (vyy m (x i - x j) * (2 - 2 * (sn i * sn j * Real.cos (3.1 * co 1 (x i - x j))))) - ∑ A, ZZ A * vyy m (x i - RR A))
  --> ⊢ (long)
  have w := FW (Wm m) (Xt m x) x
  --> w : ∑ i, dot (Xt m x i) (pv i (Wm m) x) = D (Xt m x) (Wm m) x  ⊢ (long)
  simp only [DW,D_u] at w
  --> w : ∑ i, dot (Xt m x i) (pv i (Wm m) x) = ∑ x_1, (∑ x_2, od x_1 x_2 / 2 * -(u m (x x_1 - x x_2) ^ 3 * dot (Xt m x x_1 - Xt m x x_2) (x x_1 - x x_2)) + ∑ x_2, -ZZ x_2 * -(u m (x x_1 - RR x_2) ^ 3 * dot (Xt m x x_1) (x x_1 - RR x_2)))
  --> ⊢ (long)
  conv_lhs at w => simp only [Xt,Xp,Xs,YB,dot_add,dot_sum,dot_sm]
  --> w : ∑ i, (∑ x_1, op i x_1 * dot (Ym (-1 / 2) m (x i - x x_1)) (pv i (Wm m) x) + (∑ x_1, ZZ x_1 / 2 * dot (Ym 1 m (x i - RR x_1)) (pv i (Wm m) x) + dot (Ya (x i)) (pv i (Wm m) x)) + ∑ i_1, dot (Yb i_1 (x i - RR i_1)) (pv i (Wm m) x)) = …
  --> ⊢ (long)
  simp only [M3s,c1l,c1_n,pv_eq,ki_eq,Vi,MM]
  have z := mul_le_mul_of_nonneg_left (add_le_add (add_le_add c s.le) (add_le_add h.le w.le)) (sq_nonneg (f x))
  clear c s h w o x1 x2
  simp only [Fin.sum_univ_six,Fin.sum_univ_three,od,op,Fin.reduceEq,if_true,if_false,co_pv,Fin.coe_ofNat_eq_mod,Nat.reduceMod,Nat.reduceLT,iff_true,iff_false,not_true,not_false_iff] at a z ⊢
  linarith
def AA (a c : ℝ) (x : X) := ∑ i, T a c i x
@[fun_prop] lemma sm_AA (a c) : Sm (AA a c) := by unfold AA; /-> ⊢ Sm fun x => ∑ i, T a c i x -/ fun_prop
lemma DAA (a c i k) : D (e i k) (AA a c) = fun x => (if k = 1 then 1 else 0)*T (3.1*c) (-3.1*a) i x := by unfold AA; dd [D_T,ce]; /-> ⊢ (fun x => ∑ x_1, (if k = 1 then if i = x_1 then 1 else 0 else 0) * T (3.1 * c) (-3.1 * a) x_1 x) = … -/ split_ifs <;> simp
def At (a c : ℝ) (f : TS) : TS := ⟨fun x => AA a c x*f.1 x, sm_mul (sm_AA a c) f.2.1, cs_r f.2.2⟩
def Ut (a c : ℝ) (f : TS) : TS := ⟨U a c f.1, sm_U a c f.2.1, cs_U a c f.2.2⟩
lemma HA (a c) {f} (s : Sm f) (x) : U (3.1*c) (-3.1*a) f x = AA a c x*Hm W0 f x-Hm W0 (fun x => AA a c x*f x) x := by
  dd [Hm,DAA,D_T,ce,U,Ui]; simp only [Fin.sum_univ_six,Fin.sum_univ_three,Fin.reduceEq,if_true,if_false]; ring
lemma AAs (a c) {i j : Fin 6} (h : i.val < 3 ↔ j.val < 3) (x : X) : AA a c (x∘Equiv.swap i j) = AA a c x := by
  refine Fintype.sum_equiv (Equiv.swap i j) _ _ fun k => ?_
  --> k : Fin 6  ⊢ T a c k (x ∘ ⇑(Equiv.swap i j)) = T a c ((Equiv.swap i j) k) x
  have : sn (Equiv.swap i j k) = sn k := by unfold sn; /-> ⊢ (if ↑((Equiv.swap i j) k) < 3 then 1 else -1) = if ↑k < 3 then 1 else -1 -/ grind
  simp [T,this]
lemma Pa.A {f} (p : Pa f) (a c) : Pa (At a c f) := fun i j n h x => by simp only [At,AAs a c h,p i j n h x,mul_neg]
lemma Pa.H {f} (p : Pa f) : Pauli 3 (Hm W0 f.1) := fun i j n h x => (p.asH ⟨_,Subgroup.subset_closure ⟨i,j,n,h,rfl⟩⟩ x).trans (by simp [sg,n])
lemma Pa.pU {f} (p : Pa f) (a c) : Pa (Ut (3.1*c) (-3.1*a) f) := fun i j n h x => by
  --> ⊢ ↑(Ut (3.1 * c) (-3.1 * a) f) (x ∘ ⇑(Equiv.swap i j)) = -↑(Ut (3.1 * c) (-3.1 * a) f) x
  have := (p.A a c).H i j n h x
  --> this : Hm W0 (↑(At a c f)) (x ∘ ⇑(Equiv.swap i j)) = -Hm W0 (↑(At a c f)) x
  simp only [Ut,At,HA a c f.2.1,AAs a c h,p.H i j n h x] at this ⊢; /-> this : Hm W0 (fun x => AA a c x * ↑f x) (x ∘ ⇑(Equiv.swap i j)) = -Hm W0 (fun x => AA a c x * ↑f x) x  ⊢ AA a c x * -Hm W0 (↑f) x - Hm W0 (fun x => AA a c x * ↑f x) (x ∘ ⇑(Equiv.swap i j)) = -(AA a c x * Hm W0 (↑f) x - Hm W0 (fun x => AA a c x * ↑f x) x) -/ linarith
lemma A36 (x) : AA 1 0 x^2+AA 0 1 x^2 ≤ 36 := by
  have h := fun a c => sq_sum_le_card_mul_sum_sq (s := Finset.univ) (f := fun i => T a c i x)
  --> h : ∀ (a c : ℝ), (∑ i, T a c i x) ^ 2 ≤ ↑Finset.univ.card * ∑ i, T a c i x ^ 2
  unfold AA; grw [h,h]; rw [← mul_add,← Finset.sum_add_distrib]; simp [T,mul_pow,sn2]; /-> ⊢ 6 * 6 ≤ 36 -/ norm_num
def CA (a c : ℝ) := ∀ x, AA a c x^2 ≤ 36
lemma CA1 : CA 1 0 := fun x => by linarith [A36 x,sq_nonneg (AA 0 1 x)]
lemma CA2 : CA 0 1 := fun x => by linarith [A36 x,sq_nonneg (AA 1 0 x)]
lemma CA.le {a c y z f g} (h : CA a c) (r : Rp y f) (s : Rp z g) (k : ∀ x, f x = AA a c x*g x) : ‖y‖ ≤ 6*‖z‖ := le_of_sq_le_sq (by
  --> ⊢ ‖y‖ ^ 2 ≤ (6 * ‖z‖) ^ 2
  rw [mul_pow,r.n,s.n]; exact (hN r.m).le ((hN s.m).mul _) fun x => by rw [k,mul_pow]; grw [h x]; linarith) (by positivity)
lemma CA.n {a c f} (h : CA a c) (s : St f) : ‖io (At a c f)‖ ≤ 6 := by simpa [s.2] using h.le (rio (At a c f)) (rio f) fun _ => rfl
lemma CA.r {a c} (h : CA a c) (f) : ‖io (Ut (3.1*c) (-3.1*a) f)+De (At a c f)‖ ≤ 6*‖De f‖ := h.le ((rio _).add (rDe _)) (rDe f) fun x => by simp only [Ut,At,HA a c f.2.1]; /-> ⊢ AA a c x * Hm W0 (↑f) x - Hm W0 (fun x => AA a c x * ↑f x) x + Hm W0 (fun x => AA a c x * ↑f x) x = AA a c x * Hm W0 (↑f) x -/ ring
def m1 (a c : ℝ) (f : TS) := -⟪io (At a c f),io (Ut (3.1*c) (-3.1*a) f)⟫
lemma CA.q1 {a c f} (h : CA a c) (s : St f) : q (At a c f) (At a c f) ≤ m1 a c f+36*‖De f‖ := by
  have := (real_inner_le_norm _ _).trans (mul_le_mul (h.r f) (h.n s) (norm_nonneg _) (by positivity))
  --> this : ⟪io (Ut (3.1 * c) (-3.1 * a) f) + De (At a c f), io (At a c f)⟫ ≤ 6 * ‖De f‖ * 6
  rw [inner_add_left,real_inner_comm] at this; unfold q m1; /-> this : ⟪io (At a c f), io (Ut (3.1 * c) (-3.1 * a) f)⟫ + ⟪De (At a c f), io (At a c f)⟫ ≤ 6 * ‖De f‖ * 6  ⊢ ⟪De (At a c f), io (At a c f)⟫ ≤ -⟪io (At a c f), io (Ut (3.1 * c) (-3.1 * a) f)⟫ + 36 * ‖De f‖ -/ linarith
lemma St.hN {f} (s : St f) : HI (fun x => f.1 x^2) 1 := ⟨(rio f).m.integrable_sq,s.st.2.2.2⟩
lemma fsum {f} (s : St f) : m1 1 0 f+m1 0 1 f = 28.83 := by
  have k : ∀ a c, HI (fun x => (∑ i, T (3.1*c) (-3.1*a) i x^2)*f.1 x^2/2) (m1 a c f) := fun a c => by
    --> a c : ℝ  ⊢ HI (fun x => (∑ i, T (3.1 * c) (-3.1 * a) i x ^ 2) * ↑f x ^ 2 / 2) (m1 a c f)
    rw [m1,(rio _).ip (rio _),← neg_one_mul (∫ _, _)]
    --> ⊢ HI … (-1 * ∫ (x : X), ↑(At a c f) x * ↑(Ut (3.1 * c) (-3.1 * a) f) x)
    obtain ⟨g,t,k⟩ := f
    --> g : X → ℝ;  t : Sm g;  k : CS g;  s : St ⟨g, ⋯⟩
    --> ⊢ HI (fun x => … * ↑⟨g, ⋯⟩ x ^ 2 / 2) (-1 * ∫ (x : X), ↑(At a c ⟨g, ⋯⟩) x * ↑(Ut (3.1 * c) (-3.1 * a) ⟨g, ⋯⟩) x)
    refine ((hM (rio _).m (rio _).m).mul _).nl ((Nl.sum fun i => nD (e i 1) fun x => AA a c x*T (3.1*c) (-3.1*a) i x*g x^2).mul (1/2)) fun x => ?_
    --> x : X
    --> ⊢ … = -1 * (↑(At a c ⟨g, ⋯⟩) x * ↑(Ut (3.1 * c) (-3.1 * a) ⟨g, ⋯⟩) x) + 1 / 2 * ∑ i, D (e i 1) (fun x => AA a c x * T (3.1 * c) (-3.1 * a) i x * g x ^ 2) x
    dd [At,Ut,U,Ui,DAA,D_T,ce,if_true]; simp only [Fin.sum_univ_six]; push_cast; ring
  refine ((k 1 0).add (k 0 1)).2.symm.trans (((s.hN.mul 28.83).cg fun x => ?_).2.trans (mul_one _))
  --> x : X
  --> ⊢ (∑ i, T (3.1 * 0) (-3.1 * 1) i x ^ 2) * ↑f x ^ 2 / 2 + (∑ i, T (3.1 * 1) (-3.1 * 0) i x ^ 2) * ↑f x ^ 2 / 2 = 28.83 * ↑f x ^ 2
  have : ∀ i, T (3.1*0) (-3.1*1) i x^2+T (3.1*1) (-3.1*0) i x^2 = 9.61 := fun i => by simp only [T,mul_pow,sn2]; /-> i : Fin 6  ⊢ 1 * (3.1 * 0 * Real.cos (3.1 * co 1 (x i)) + -3.1 * 1 * Real.sin (3.1 * co 1 (x i))) ^ 2 + 1 * (3.1 * 1 * Real.cos (3.1 * co 1 (x i)) + -3.1 * 0 * Real.sin (3.1 * co 1 (x i))) ^ 2 = 9.61 -/ linarith [Real.cos_sq_add_sin_sq (3.1*co 1 (x i))]
  rw [← add_div,← add_mul,← Finset.sum_add_distrib]; simp only [this,Fin.sum_univ_six]; /-> ⊢ (9.61 + 9.61 + 9.61 + 9.61 + 9.61 + 9.61) * ↑f x ^ 2 / 2 = 28.83 * ↑f x ^ 2 -/ ring
def q3 (a c : ℝ) (f : TS) := q (Ut a c f) (Ut a c f)
lemma Sq.third (P : Sq) : ∀ᶠ n in atTop, q3 3.1 0 (P.t n)+q3 0 (-3.1) (P.t n)+ -MM*1 ≤ 0.01 := by
  have k : ∀ a c, Ng fun n m x => Hm W0 (U a c (P.f n)) x*U a c (P.f n) x-∑ i, ∑ j, M3 a c (Wm m) (P.f n) i j x := fun a c =>
    (((ngN fun n m => m3 a c (sm_W m) (P.s n) (P.c n)).add (P.r ((P.bUU a c).c (z := -1)))).add (ngC fun n => (Wcv (sm_pow 2 (sm_U a c (P.s n))).ct (cs_sq (cs_U a c (P.c n)))).mul (-1))).le fun n m x => by unfold Hm Wm; /-> a c : ℝ;  n m : ℕ;  x : X  ⊢ (long) -/ linarith
  have I : ∀ a c n, HI (fun x => Hm W0 (U a c (P.f n)) x*U a c (P.f n) x) (q3 a c (P.t n)) := fun a c n => by
    --> a c : ℝ;  n : ℕ  ⊢ HI (fun x => Hm W0 (U a c (P.f n)) x * U a c (P.f n) x) (q3 a c (P.t n))
    rw [q3,q,(rDe _).ip (rio _)]; /-> ⊢ HI … (∫ (x : X), Hm W0 (↑(Ut a c (P.t n))) x * ↑(Ut a c (P.t n)) x) -/ exact hM (rDe (Ut a c (P.t n))).m (rio (Ut a c (P.t n))).m
  exact Ng.out (((k 3.1 0).add (k 0 (-3.1))).add P.tot) (fun n m => (((I 3.1 0 n).add (I 0 (-3.1) n)).add ((P.st n).hN.mul (-MM))).cg fun x => by simp only [Finset.sum_add_distrib,Sq.f]; ring) (by norm_num)
lemma Sq.bU (P : Sq) (a c) : ∃ M, ∀ n, ‖io (Ut a c (P.t n))‖ ≤ M := by
  obtain ⟨M,h⟩ : Bd fun n _ x => U a c (P.f n) x := .sum fun i => (P.b1 i 1).T.add P.b0.c.T
  --> M : ℝ
  --> h : ∀ (n m : ℕ), MemLp ((fun n x x_1 => U a c (P.f n) x_1) n m) 2 volume ∧ N2 ((fun n x x_1 => U a c (P.f n) x_1) n m) ≤ M
  exact ⟨√M, fun n => Real.le_sqrt_of_sq_le ((rio _).n.le.trans (h n 0).2)⟩
def kk : ℝ := 28.83/(MM+1156*28.83)
lemma Sq.low (P : Sq) {a c} (h : CA a c) {g : ℕ → TS} (s : ∀ n, St (g n)) (l : Tendsto (fun n => ‖io (g n)-io (P.t n)‖) atTop (𝓝 0)) : ∀ᶠ n in atTop,
    (4*kk-2312*kk^2)*m1 a c (P.t n)-2*kk^2*q3 (3.1*c) (-3.1*a) (P.t n)-1e-9 ≤ system.response 34 (At a c (g n)).1 := by
  obtain ⟨M,hM⟩ := P.bU (3.1*c) (-3.1*a)
  --> M : ℝ;  hM : ∀ (n : ℕ), ‖io (Ut (3.1 * c) (-3.1 * a) (P.t n))‖ ≤ M
  filter_upwards [P.lim.eventually_le_const (show (0:ℝ) < 1e-30 by norm_num), ((l.const_mul 6).mul_const M).eventually_le_const (show _ < (1e-12:ℝ) by norm_num)] with n i j
  --> n : ℕ;  i : ‖De (P.t n)‖ ≤ 1e-30;  j : 6 * ‖io (g n) - io (P.t n)‖ * M ≤ 1e-12
  have k0 : 0 ≤ kk := by norm_num [kk,MM,Cc]
  have L := lower (At a c (g n)) (((P.st n).1.pU a c).mul (-kk)) (((P.st n).1.A a c).mul kk) (z := 1e-12) (by norm_num) (by norm_num) (by
    --> ⊢ ‖io (-kk • Ut (3.1 * c) (-3.1 * a) (P.t n)) - De (kk • At a c (P.t n))‖ ≤ 1e-12 ^ 2
    rw [map_smul,map_smul,neg_smul,← neg_add',norm_neg,← smul_add,norm_smul_of_nonneg k0]; grw [h.r,i]; /-> ⊢ kk * (6 * 1e-30) ≤ 1e-12 ^ 2 -/ norm_num [kk,MM,Cc])
  --> L : 2 * (2 * ⟪io (At a c (g n)), io (-kk • Ut (3.1 * c) (-3.1 * a) (P.t n))⟫ - q (-kk • Ut (3.1 * c) (-3.1 * a) (P.t n)) (-kk • Ut (3.1 * c) (-3.1 * a) (P.t n)) - 1156 * q (kk • At a c (P.t n)) (kk • At a c (P.t n))) - 2 * 1e-12 * ‖io (At a c (g n))‖ ^ 2 - 12000 * 1e-12 ^ 2 ≤ system.response 34 ↑(At a c (g n))
  have d := h.le ((rio (At a c (g n))).sub (rio (At a c (P.t n)))) ((rio (g n)).sub (rio (P.t n))) fun x => (mul_sub _ _ _).symm
  --> d : ‖io (At a c (g n)) - io (At a c (P.t n))‖ ≤ 6 * ‖io (g n) - io (P.t n)‖
  have d := ((real_inner_le_norm _ _).trans (mul_le_mul d (hM n) (norm_nonneg _) (by positivity))).trans j
  --> d : ⟪io (At a c (g n)) - io (At a c (P.t n)), io (Ut (3.1 * c) (-3.1 * a) (P.t n))⟫ ≤ 1e-12
  rw [inner_sub_left] at d; rw [qsm,qsm,map_smul,real_inner_smul_right] at L
  --> L : 2 * (2 * (-kk * ⟪io (At a c (g n)), io (Ut (3.1 * c) (-3.1 * a) (P.t n))⟫) - (-kk) ^ 2 * q (Ut (3.1 * c) (-3.1 * a) (P.t n)) (Ut (3.1 * c) (-3.1 * a) (P.t n)) - 1156 * (kk ^ 2 * q (At a c (P.t n)) (At a c (P.t n)))) - 2 * 1e-12 * ‖io (At a c (g n))‖ ^ 2 - 12000 * 1e-12 ^ 2 ≤ system.response 34 ↑(At a c (g n))
  --> d : ⟪io (At a c (g n)), …⟫ - ⟪io (At a c (P.t n)), io (Ut (3.1 * c) (-3.1 * a) (P.t n))⟫ ≤ 1e-12
  have r := h.q1 (P.st n); have t := pow_le_pow_left₀ (norm_nonneg _) (h.n (s n)) 2
  --> r : q (At a c (P.t n)) (At a c (P.t n)) ≤ m1 a c (P.t n) + 36 * ‖De (P.t n)‖
  --> t : ‖io (At a c (g n))‖ ^ 2 ≤ 6 ^ 2
  simp only [m1,q3,kk,MM,Cc] at L r ⊢; push_cast at L ⊢; linarith
def RS (f : TS) := system.response 34 (At 1 0 f).1+system.response 34 (At 0 1 f).1
lemma LO : ∃ ε > 0, ∀ f, St f → q f f ≤ ε → 57.66*kk-1e-8 ≤ RS f := by
  by_contra! h
  --> h : ∀ ε > 0, ∃ f, St f ∧ q f f ≤ ε ∧ RS f < 57.66 * kk - 1e-8  ⊢ False
  choose g s l k using fun n => h _ (pow_pos (ep0 n) 2)
  --> g : ℕ → ↥TS;  s : ∀ (n : ℕ), St (g n);  l : ∀ (n : ℕ), q (g n) (g n) ≤ ep n ^ 2
  --> k : ∀ (n : ℕ), RS (g n) < 57.66 * kk - 1e-8
  choose t st a c using fun n => reg (s n) (ep0 n) (by linarith [ep1 n]) (l n)
  --> t : ℕ → ↥TS;  st : ∀ (n : ℕ), St (t n);  a : ∀ (n : ℕ), ‖De (t n)‖ ≤ 6 * ep n
  --> c : ∀ (n : ℕ), ‖io (g n) - io (t n)‖ ≤ 6 * ep n
  have z : Tendsto ep atTop (𝓝 0) := (tendsto_atTop_add_const_right _ _ tendsto_natCast_atTop_atTop).inv_tendsto_atTop
  have z := z.const_mul 6; rw [mul_zero] at z
  --> z : Tendsto (fun x => 6 * ep x) atTop (𝓝 0)
  let P : Sq := ⟨t,st,squeeze_zero (fun _ => norm_nonneg _) a z⟩
  have c := squeeze_zero (fun _ => norm_nonneg _) c z
  --> c : Tendsto (fun x => ‖io (g x) - io (t x)‖) atTop (𝓝 0)
  obtain ⟨n,i,j,r⟩ := (P.third.and ((P.low CA1 s c).and (P.low CA2 s c))).exists
  --> n : ℕ;  i : q3 3.1 0 (P.t n) + q3 0 (-3.1) (P.t n) + -MM * 1 ≤ 1e-2
  --> j : (4 * kk - 2312 * kk ^ 2) * m1 1 0 (P.t n) - 2 * kk ^ 2 * q3 (3.1 * 0) (-3.1 * 1) (P.t n) - 1e-9 ≤ system.response 34 ↑(At 1 0 (g n))
  --> r : (4 * kk - 2312 * kk ^ 2) * m1 0 1 (P.t n) - 2 * kk ^ 2 * q3 (3.1 * 1) (-3.1 * 0) (P.t n) - 1e-9 ≤ system.response 34 ↑(At 0 1 (g n))
  have k := k n
  --> k : RS (g n) < 57.66 * kk - 1e-8
  simp only [mul_zero,mul_one,RS,kk,MM,Cc] at i j r k; push_cast at i j r k; linarith [fsum (P.st n)]
lemma UP {ε : ℝ} (h : 0 < ε) : ∃ f, St f ∧ q f f ≤ ε ∧ RS f ≤ 0.04985163 := by
  obtain ⟨δ,d0,d⟩ := exists_between (lt_min (div_pos h (by norm_num : (0:ℝ) < 6)) (by norm_num : (0:ℝ) < 1e-12))
  --> δ : ℝ;  d0 : 0 < δ;  d : δ < min (ε / 6) 1e-12
  rw [lt_min_iff] at d
  --> d : δ < ε / 6 ∧ δ < 1e-12
  obtain ⟨g,t,l⟩ := near (pow_pos d0 2)
  --> g : ↥TS;  t : St g;  l : q g g ≤ δ ^ 2
  obtain ⟨f,s,a,_⟩ := reg t d0 (by linarith) l
  --> f : ↥TS;  s : St f;  a : ‖De f‖ ≤ 6 * δ;  right✝ : ‖io g - io f‖ ≤ 6 * δ
  refine ⟨f,s,(real_inner_le_norm _ _).trans (by rw [s.2]; linarith),?_⟩
  --> ⊢ RS f ≤ 4985163e-8
  have := ((hN (rio (At 1 0 f)).m).add (hN (rio (At 0 1 f)).m)).le (s.hN.mul 36) fun x => by simp only [At,mul_pow,← add_mul]; /-> x : X  ⊢ (AA 1 0 x ^ 2 + AA 0 1 x ^ 2) * ↑f x ^ 2 ≤ 36 * ↑f x ^ 2 -/ grw [A36]
  --> this : N2 ↑(At 1 0 f) + N2 ↑(At 0 1 f) ≤ 36 * 1
  rw [← (rio _).n,← (rio _).n] at this
  --> this : ‖io (At 1 0 f)‖ ^ 2 + ‖io (At 0 1 f)‖ ^ 2 ≤ 36 * 1
  unfold RS; /-> ⊢ system.response 34 ↑(At 1 0 f) + system.response 34 ↑(At 0 1 f) ≤ 4985163e-8 -/ linarith [upper (s.1.A 1 0),upper (s.1.A 0 1),CA1.q1 s,CA2.q1 s,fsum s]
lemma fin : 57.66*kk-1e-8 ≤ quantity ∧ quantity ≤ 0.04985163 := by
  have G : ∀ A : (X → ℝ) → ℝ, (∀ f : TS, A f.1 = RS f) → 57.66*kk-1e-8 ≤ system.groundValue A ∧ system.groundValue A ≤ 0.04985163 := fun A h => by
    --> A : (X → ℝ) → ℝ;  h : ∀ (f : ↥TS), A ↑f = RS f
    --> ⊢ 57.66 * kk - 1e-8 ≤ system.groundValue A ∧ system.groundValue A ≤ 4985163e-8
    have u : 0.04985163 ∈ upperBounds {a | ∃ ε > 0, ∀ ψ, system.IsState ψ → system.energy ψ ≤ system.groundEnergy+ε → a ≤ A ψ} := by
      rintro a ⟨ε,e,k⟩; obtain ⟨f,s,l,r⟩ := UP e
      --> a ε : ℝ;  e : ε > 0
      --> k : ∀ (ψ : (Fin 6 → Space) → ℝ), system.IsState ψ → system.energy ψ ≤ system.groundEnergy + ε → a ≤ A ψ
      --> f : ↥TS;  s : St f;  l : q f f ≤ ε;  r : RS f ≤ 4985163e-8  ⊢ a ≤ 4985163e-8
      linarith [k _ s.st (by linarith [s.en]),h f]
    obtain ⟨ε,e,k⟩ := LO
    --> ε : ℝ;  e : ε > 0;  k : ∀ (f : ↥TS), St f → q f f ≤ ε → 57.66 * kk - 1e-8 ≤ RS f
    refine ⟨le_csSup ⟨_,u⟩ ⟨ε,e,fun ψ t l => ?_⟩, Real.sSup_le u (by norm_num)⟩
    --> ψ : (Fin 6 → Space) → ℝ;  t : system.IsState ψ;  l : system.energy ψ ≤ system.groundEnergy + ε
    --> ⊢ 57.66 * kk - 1e-8 ≤ A ψ
    obtain ⟨f,s,rfl⟩ := toSt t
    --> f : ↥TS;  s : St f;  t : system.IsState ↑f;  l : system.energy ↑f ≤ system.groundEnergy + ε
    --> ⊢ 57.66 * kk - 1e-8 ≤ A ↑f
    rw [h]; /-> ⊢ 57.66 * kk - 1e-8 ≤ RS f -/ exact k f s (by linarith [s.en])
  exact G _ fun f => by simp only [RS,At,AA,T,sn,co,one_mul,zero_mul,add_zero,zero_add]
end
end Z
end
theorem main : Facts → Claim (0.00979243) ∧ ¬Claim (0.04985164) :=
  fun _ => ⟨le_trans (by norm_num [Z.kk,Z.MM,Z.Cc]) Z.fin.1, fun h => absurd (le_trans h Z.fin.2) (by norm_num)⟩
```
